# A small distortion of C₁₆H₂₉N₅O₇: bounds proved in Lean

## Problem

I want rigorous lower and upper bounds on the change in the ground-state energy of the peptide GSQL (C₁₆H₂₉N₅O₇) when the N21–H52 bond is stretched by about 0.3 bohr, in hartree. The number after an element's symbol is that nucleus's place in the list, counted from 1. The Hamiltonian is the nonrelativistic Coulomb one, with fixed point nuclei, and each energy includes their repulsion. The Lean file below gives their positions in bohr. Each energy is the infimum over states of every spin.

## Result

The exact value is between -16.371 and 16.197.

## The claim in Lean 4

```lean
import Mathlib

open MeasureTheory

abbrev Space := EuclideanSpace ℝ (Fin 3)

/-- `N` quantum particles: their masses, their potential energy, and a condition on their wave function. -/
structure Particles (N : ℕ) where
  mass : Fin N → ℝ
  potential : (Fin N → Space) → ℝ
  Allowed : ((Fin N → Space) → ℝ) → Prop

def Particles.IsState {N : ℕ} (S : Particles N) (ψ : (Fin N → Space) → ℝ) : Prop :=
  ContDiff ℝ (⊤ : ℕ∞) ψ ∧ HasCompactSupport ψ ∧ S.Allowed ψ ∧ ∫ x, ψ x ^ 2 = 1

noncomputable def kinetic {N : ℕ} (mass : Fin N → ℝ) (ψ : (Fin N → Space) → ℝ)
    (x : Fin N → Space) : ℝ :=
  ∑ i, ∑ k, fderiv ℝ ψ x (Pi.single i (EuclideanSpace.single k 1)) ^ 2 / (2 * mass i)

noncomputable def Particles.energy {N : ℕ} (S : Particles N) (ψ : (Fin N → Space) → ℝ) : ℝ :=
  ∫ x, (kinetic S.mass ψ x + S.potential x * ψ x ^ 2)

noncomputable def Particles.groundEnergy {N : ℕ} (S : Particles N) : ℝ :=
  sInf (S.energy '' {ψ | S.IsState ψ})

/-- The Pauli principle for electrons, of which the first `up` have spin up and the rest spin down. -/
def Pauli {N : ℕ} (up : ℕ) (ψ : (Fin N → Space) → ℝ) : Prop :=
  ∀ i j : Fin N, i ≠ j → (i.val < up ↔ j.val < up) → ∀ x, ψ (x ∘ Equiv.swap i j) = -ψ x

/-- The Coulomb energy of electrons at `x`, among nuclei given as (charge, position). -/
noncomputable def coulomb {N : ℕ} (nuclei : List (ℝ × Space)) (x : Fin N → Space) : ℝ :=
  ∑ i, ((∑ j ∈ Finset.Iio i, 1 / ‖x i - x j‖) - (nuclei.map fun n => n.1 / ‖x i - n.2‖).sum)

/-- The Coulomb repulsion of the nuclei, with each pair counted once. -/
noncomputable def nuclearRepulsion : List (ℝ × Space) → ℝ
  | [] => 0
  | n :: rest => (rest.map fun m => n.1 * m.1 / ‖n.2 - m.2‖).sum + nuclearRepulsion rest

/-- `N` electrons, `up` of them with spin up, among fixed nuclei. -/
noncomputable def molecule (N up : ℕ) (nuclei : List (ℝ × Space)) : Particles N where
  mass _ := 1
  potential x := coulomb nuclei x + nuclearRepulsion nuclei
  Allowed := Pauli up

/-- The same particles, with a further condition on their wave function. -/
def Particles.restrict {N : ℕ} (S : Particles N) (P : ((Fin N → Space) → ℝ) → Prop) : Particles N :=
  { S with Allowed := fun ψ => S.Allowed ψ ∧ P ψ }

/-- The same particles, with `V` added to their potential energy. -/
def Particles.perturb {N : ℕ} (S : Particles N) (V : (Fin N → Space) → ℝ) : Particles N :=
  { S with potential := fun x => S.potential x + V x }

/-- The energy levels, by the min-max principle. They are counted from 0, with multiplicity. -/
noncomputable def Particles.level {N : ℕ} (S : Particles N) (k : ℕ) : ℝ :=
  sInf {E | ∃ ψ : Fin (k + 1) → (Fin N → Space) → ℝ, ∀ c : Fin (k + 1) → ℝ, ∑ a, c a ^ 2 = 1 →
    S.IsState (∑ a, c a • ψ a) ∧ S.energy (∑ a, c a • ψ a) ≤ E}

noncomputable def mean {N : ℕ} (f ψ : (Fin N → Space) → ℝ) : ℝ :=
  ∫ x, f x * ψ x ^ 2

/-- The value of `A` in the ground state, or its least value if there are several: the lower limit of
`A ψ` as the energy of `ψ` tends to the lowest. -/
noncomputable def Particles.groundValue {N : ℕ} (S : Particles N) (A : ((Fin N → Space) → ℝ) → ℝ) : ℝ :=
  sSup {a | ∃ ε > 0, ∀ ψ, S.IsState ψ → S.energy ψ ≤ S.groundEnergy + ε → a ≤ A ψ}

noncomputable def moved : List (ℝ × Space) :=
  [(6, !₂[3.553, 8.463, 6.383]), (6, !₂[1.039, 7.086, 6.015]), (6, !₂[-0.102, 6.377, 8.568]),
   (6, !₂[1.477, 4.747, 4.363]), (6, !₂[-0.933, 3.29, 3.66]), (7, !₂[-0.267, 0.993, 2.347]),
   (6, !₂[-1.569, -1.162, 2.711]), (8, !₂[-3.158, -1.412, 4.348]), (6, !₂[-0.807, -3.381, 0.997]),
   (6, !₂[0.737, -5.301, 2.519]), (6, !₂[-0.834, -6.643, 4.525]), (6, !₂[0.782, -8.48, 6.026]),
   (7, !₂[-0.512, -9.741, 7.836]), (8, !₂[3.012, -8.821, 5.655]), (7, !₂[0.63, -2.596, -1.188]),
   (6, !₂[-0.445, -1.856, -3.359]), (8, !₂[-2.681, -2.027, -3.851]), (6, !₂[1.428, -0.733, -5.26]),
   (6, !₂[2.291, 1.9, -4.348]), (8, !₂[3.538, 1.673, -1.984]), (7, !₂[0.133, -0.556, -7.641]),
   (6, !₂[1.28, 0.038, -9.835]), (8, !₂[3.515, 0.556, -9.957]), (6, !₂[-0.43, 0.03, -12.166]),
   (7, !₂[-3.067, -0.608, -11.839]), (6, !₂[-2.697, 4.916, 2.075]), (8, !₂[-3.933, 6.647, 2.861]),
   (8, !₂[-2.717, 4.225, -0.359]), (1, !₂[3.279, 10.167, 7.498]), (1, !₂[4.361, 9.005, 4.571]),
   (1, !₂[4.901, 7.257, 7.363]), (1, !₂[-0.27, 8.358, 5.044]), (1, !₂[1.018, 4.919, 9.488]),
   (1, !₂[-0.159, 8.022, 9.797]), (1, !₂[-2.023, 5.692, 8.343]), (1, !₂[2.717, 3.435, 5.366]),
   (1, !₂[2.43, 5.308, 2.616]), (1, !₂[-1.972, 2.742, 5.364]), (1, !₂[0.891, 1.182, 0.836]),
   (1, !₂[-2.559, -4.246, 0.307]), (1, !₂[1.519, -6.707, 1.227]), (1, !₂[2.32, -4.342, 3.435]),
   (1, !₂[-2.377, -7.686, 3.636]), (1, !₂[-1.67, -5.259, 5.807]), (1, !₂[0.421, -10.973, 8.944]),
   (1, !₂[-2.344, -9.4, 8.188]), (1, !₂[2.492, -2.261, -0.937]), (1, !₂[3.107, -1.938, -5.44]),
   (1, !₂[3.545, 2.679, -5.792]), (1, !₂[0.63, 3.128, -4.145]), (1, !₂[4.91, 2.861, -1.911]),
   (1, !₂[-2.0326, -1.0277, -7.5069]), (1, !₂[0.395, -1.292, -13.524]), (1, !₂[-0.303, 1.915, -13.008]),
   (1, !₂[-3.955, 0.637, -10.686]), (1, !₂[-3.279, -2.375, -11.13]), (1, !₂[-3.945, 5.221, -1.288])]

noncomputable def nuclei : List (ℝ × Space) :=
  [(6, !₂[3.553, 8.463, 6.383]), (6, !₂[1.039, 7.086, 6.015]), (6, !₂[-0.102, 6.377, 8.568]),
   (6, !₂[1.477, 4.747, 4.363]), (6, !₂[-0.933, 3.29, 3.66]), (7, !₂[-0.267, 0.993, 2.347]),
   (6, !₂[-1.569, -1.162, 2.711]), (8, !₂[-3.158, -1.412, 4.348]), (6, !₂[-0.807, -3.381, 0.997]),
   (6, !₂[0.737, -5.301, 2.519]), (6, !₂[-0.834, -6.643, 4.525]), (6, !₂[0.782, -8.48, 6.026]),
   … (13 more lines like those above)
   (1, !₂[-1.74, -0.964, -7.525]), (1, !₂[0.395, -1.292, -13.524]), (1, !₂[-0.303, 1.915, -13.008]),
   (1, !₂[-3.955, 0.637, -10.686]), (1, !₂[-3.279, -2.375, -11.13]), (1, !₂[-3.945, 5.221, -1.288])]

noncomputable def quantity : ℝ :=
  (molecule 216 108 moved).groundEnergy
    - (molecule 216 108 nuclei).groundEnergy

def Claim (bound : ℝ) : Prop :=
  bound ≤ quantity
```

## Numerical facts

These assertions were checked in ball arithmetic. The proof assumes them, as the proposition `Facts` about exact real numbers, with their definitions in the namespace `Numerics`. A body of `...` stands for an array in the certificate.

```python
# The coefficient of x^j exp(-w x² / 2) in the oscillator's normalised state n, of frequency w.
def qm_oscillator(w: Real, n: Nat, j: Nat) -> Real:
    return (sqrt(sqrt(w / pi) / factorial(n)) * sqrt(2 * w) ** j * choose(n, j)
        * prod(-real(2 * i + 1) for i in range((n - j) // 2))) if (n + j) % 2 == 0 else 0

def Zf(a: Nat) -> Real:
    return (real(6) if a == 0 else real(6) if a == 1 else real(6) if a == 2 else real(6) if a == 3 else real(6) if a == 4 else real(7) if a == 5 else real(6) if a == 6 else real(8) if a == 7 else real(6) if a == 8 else real(6) if a == 9 else real(6) if a == 10 else real(6) if a == 11 else real(7) if a == 12 else real(8) if a == 13 else real(7) if a == 14 else real(6) if a == 15 else real(8) if a == 16 else real(6) if a == 17 else real(6) if a == 18 else real(8) if a == 19 else real(7) if a == 20 else real(6) if a == 21 else real(8) if a == 22 else real(6) if a == 23 else real(7) if a == 24 else real(6) if a == 25 else real(8) if a == 26 else real(8) if a == 27 else real(1) if a == 28 else real(1) if a == 29 else real(1) if a == 30 else real(1) if a == 31 else real(1) if a == 32 else real(1) if a == 33 else real(1) if a == 34 else real(1) if a == 35 else real(1) if a == 36 else real(1) if a == 37 else real(1) if a == 38 else real(1) if a == 39 else real(1) if a == 40 else real(1) if a == 41 else real(1) if a == 42 else real(1) if a == 43 else real(1) if a == 44 else real(1) if a == 45 else real(1) if a == 46 else real(1) if a == 47 else real(1) if a == 48 else real(1) if a == 49 else real(1) if a == 50 else real(1) if a == 51 else real(1) if a == 52 else real(1) if a == 53 else real(1) if a == 54 else real(1) if a == 55 else real(1))
def Xf(s: Nat, a: Nat, k: Nat) -> Real:
    return ((real(3.553) if k == 0 else real(8.463) if k == 1 else real(6.383)) if a == 0 else (real(1.039) if k == 0 else real(7.086) if k == 1 else real(6.015)) if a == 1 else (real(-0.102) if k == 0 else real(6.377) if k == 1 else real(8.568)) if a == 2 else (real(1.477) if k == 0 else real(4.747) if k == 1 else real(4.363)) if a == 3 else (real(-0.933) if k == 0 else real(3.29) if k == 1 else real(3.66)) if a == 4 else (real(-0.267) if k == 0 else real(0.993) if k == 1 else real(2.347)) if a == 5 else (real(-1.569) if k == 0 else real(-1.162) if k == 1 else real(2.711)) if a == 6 else (rea … (4330 more characters)
# Side s bounds E(other) - E(s). Piece types: 0 hydrogen, 1-2 oscillator shells, 3 Barta field.
def pc(s: Nat, k: Nat) -> Real: ...
def pb(s: Nat, k: Nat) -> Real: ...
def po(s: Nat, k: Nat) -> Real: ...
def pz(s: Nat, k: Nat) -> Real: ...
def ty(s: Nat, k: Nat) -> Nat: ...
def qc(s: Nat, k: Nat) -> Real: ...
def qz(s: Nat, k: Nat) -> Real: ...
def hv(s: Nat, k: Nat) -> Real: ...
def al(s: Nat) -> Real: ...
def mu(s: Nat) -> Real: ...
def oz(s: Nat) -> Real: ...
def nk(s: Nat) -> Nat: ...
def nq(s: Nat) -> Nat: ...
def ZP(a: Nat) -> Real: ...
def mg(a: Nat) -> Real: ...
def Zn(a: Nat) -> Real:
    return real(0) if a == 51 else Zf(a)
@table(2,2,57,3)
def Y(s: Nat, t: Nat, a: Nat, k: Nat) -> Real:
    return 2*(sum(hv(s,j)*(Xf(t,a,j)-Xf(s,51,j)) for j in range(3))/sum(hv(s,j)**2 for j in range(3)))*hv(s,k)-(Xf(t,a,k)-Xf(s,51,k))
def sc(s: Nat, r: Real) -> Real:
    return 2*al(s)/sqrt(pi)*boys(0,al(s)**2*r**2)
@table(2)
def a0(s: Nat) -> Real:
    return sc(s,0)
@table(2,12)
def cA(s: Nat, k: Nat) -> Real:
    return -(po(s,k)**2/2) if ty(s,k) == 0 else (po(s,k)*(real(ty(s,k))+3/2) if ty(s,k) < 3 else 0)
@table(2,12)
def cB(s: Nat, k: Nat) -> Real:
    return pb(s,k)**2/2+(0 if ty(s,k) == 0 else (po(s,k)**2/2 if ty(s,k) < 3 else 0))
def cY(s: Nat, k: Nat) -> Real:
    return po(s,k) if ty(s,k) == 0 else 0
def cT(s: Nat, k: Nat) -> Real:
    return real(0) if ty(s,k) < 3 else real(1)
def kap(s: Nat, k: Nat) -> Real:
    o = po(s,k)
    n = real(ty(s,k))
    h = o/(o+pb(s,k))
    return 0 if ty(s,k) == 0 else (2*o*sqrt(h)**3*(n+3*(n-1)*h) if ty(s,k) < 3 else 0)
def ds(z: Real, p: Real, c: Real) -> Real:
    return sqrt((z-c)**2+p**2)
def phi(s: Nat, z: Real, p: Real, h: Real) -> Real:
    def f(r: Real) -> Real:
        return erf(al(s)*r)/r
    return sum(qc(s,a)*f(ds(z,p,qz(s,a))+h) for a in range(nq(s)))
def GG(s: Nat, k: Nat, r: Real) -> Real:
    return pc(s,k)*exp(-pb(s,k)*r**2)
def fine1(s: Nat, U: Real, t: Real, z: Real, p: Real, h: Real) -> Nat:
    @table(nk(s))
    def d(k: Nat) -> Real:
        return ds(z,p,pz(s,k))
    @table(nk(s))
    def lo(k: Nat) -> Real:
        return GG(s,k,d(k)+h)
    @table(nk(s))
    def hi(k: Nat) -> Real:
        return GG(s,k,max(d(k)-h,0))
    def m(k: Nat, v: Real) -> Real:
        return min(lo(k)*v,hi(k)*v)
    fl = sqrt(sum(lo(k) for k in range(nk(s))))
    fh = sqrt(sum(hi(k) for k in range(nk(s))))+0.000000001
    la = 2*phi(s,z,p,h)/(fl+fh)
    sg = sum(m(k,cY(s,k)-1) for k in range(nk(s)))-1
    r = ds(z,p,0)
    return 1 if (0 < sg or 0.000000001 < r-h) and 0 <= sum(m(k,cT(s,k)-t) for k in range(nk(s))) and 0 < sum(m(k,cA(s,k)-cB(s,k)*(d(k)+h)**2+(la-U-a0(s))) for k in range(nk(s)))+la*fl*fh+min(sg/(r+h),sg/max(r-h,0.000000001))+1/(ds(z,p,oz(s))+h+0.000000001)+mu(s) else 0
def fine(s: Nat, U: Real, t: Real, n: Nat, z: Real, p: Real, w: Real) -> Nat:
    return 0 if n == 0 else (1 if fine1(s,U,t,z,p,1.4143*w) == 1 or (fine(s,U,t,n-1,z-w/2,p-w/2,w/2) == 1 and fine(s,U,t,n-1,z-w/2,p+w/2,w/2) == 1 and fine(s,U,t,n-1,z+w/2,p-w/2,w/2) == 1 and fine(s,U,t,n-1,z+w/2,p+w/2,w/2) == 1) else 0)
def nb(Z: Real, P: Real, t: Real, l: Real, u: Real) -> Real:
    return Z/l if 0.6 < l else (max(Z/0.6,max(Z-t*P,0)/max(l,0.001)+(P*min(u,0.6)*50/9+P**2/2*(1-max(l,0)**2*25/9)**2)) if Z <= t*P or 0.001 < l else 1000)
def ring1(s: Nat, t: Real, z: Real, x: Real, y: Real, h: Real) -> Real:
    def f(a: Nat, d: Real) -> Real:
        return max(nb(Zn(a),ZP(a),t,d-h,d+h),0)
    return sum(f(a,sqrt((z-Y(s,s,a,0))**2+(x-Y(s,s,a,1))**2+(y-Y(s,s,a,2))**2)) for a in range(57))
def arc(s: Nat, U: Real, t: Real, z: Real, p: Real, h: Real, n: Nat, a: Real, w: Real) -> Nat:
    return 0 if n == 0 else (1 if ring1(s,t,z,p*cos(a),p*sin(a),h+abs(p)*w) < min(U,1000) or (h < 6*p*w and arc(s,U,t,z,p,h,n-1,a-w/2,w/2) == 1 and arc(s,U,t,z,p,h,n-1,a+w/2,w/2) == 1) else 0)
# Heuristic guesses, about which the proof needs nothing.
def ua(s: Nat, z: Real, p: Real) -> Real:
    r = ds(z,p,0)+0.000000001
    g = sum(GG(s,k,ds(z,p,pz(s,k))) for k in range(nk(s)))+0.00000000000000000001
    u = (sum(GG(s,k,ds(z,p,pz(s,k)))*(cA(s,k)-cB(s,k)*ds(z,p,pz(s,k))**2+(cY(s,k)-1)/r-a0(s)) for k in range(nk(s)))+2*sqrt(g)*phi(s,z,p,0.000000001)-1/r+1/(ds(z,p,oz(s))+0.000000001)+mg(3)*mu(s))/g
    return min(u-min(mg(0)+mg(1)*r*r,mg(2))-max(u-75,0)/2,300)
def ta(s: Nat, z: Real, p: Real) -> Real:
    return sum(GG(s,k,ds(z,p,pz(s,k)))*cT(s,k) for k in range(nk(s)))/sum(GG(s,k,ds(z,p,pz(s,k))) for k in range(nk(s)))
def both(s: Nat, U: Real, t: Real, z: Real, p: Real, w: Real) -> Nat:
    return 1 if arc(s,U,t,z,p,1.4143*w,20,0,pi) == 1 and fine(s,U,t,12,z,p,w) == 1 else 0
def top(s: Nat, n: Nat, z: Real, p: Real, w: Real) -> Nat:
    return 0 if n == 0 else (1 if (w < 0.0051+0.031*ds(z,p,0) and both(s,min(min(ua(s,z-w,p-w),ua(s,z-w,p+w)),min(ua(s,z+w,p-w),ua(s,z+w,p+w))),max(0,min(min(ta(s,z-w,p-w),ta(s,z-w,p+w)),min(ta(s,z+w,p-w),ta(s,z+w,p+w)))-0.01),z,p,w) == 1) or (top(s,n-1,z-w/2,p-w/2,w/2) == 1 and top(s,n-1,z-w/2,p+w/2,w/2) == 1 and top(s,n-1,z+w/2,p-w/2,w/2) == 1 and top(s,n-1,z+w/2,p+w/2,w/2) == 1) else 0)
def nn(s: Nat) -> Real:
    return sum(Zf(a)*Zf(b)/sqrt(sum((Xf(s,a,k)-Xf(s,b,k))**2 for k in range(3))) for a in range(57) for b in range(a))
def SS(s: Nat) -> Real:
    return sum(qc(s,a)*sc(s,abs(qz(s,a)-qz(s,b)))*qc(s,b) for a in range(nq(s)) for b in range(nq(s)))
def tot(s: Nat) -> Real:
    return SS(s)+216*mu(s)+sum(pc(s,k)*kap(s,k) for k in range(nk(s)))+nn(1-s)-nn(s)
assert all(0 < pc(s,k) and 0.001 < pb(s,k) and 0 < po(s,k) and abs(pz(s,k)) < 100 and pc(s,k) < 1 and -10000 < cA(s,k) and cB(s,k) < 100000 for s in range(2) for k in range(nk(s)))
assert all(0 < qc(s,a) for s in range(2) for a in range(nq(s)))
assert all(0 < al(s) and a0(s) < 100 and 0.0001 < mu(s) and nk(s) <= 12 and sqrt((Y(s,1-s,51,0)-oz(s))**2+Y(s,1-s,51,1)**2+Y(s,1-s,51,2)**2) < 0.000000001 for s in range(2))
assert all(0 <= Zf(a) and 0 <= Zn(a) and Zn(a) <= 8 and 0 <= ZP(a) for a in range(57))
assert all(1.2 < sqrt(sum((Xf(s,a,k)-Xf(s,b,k))**2 for k in range(3))) for s in range(2) for a in range(57) for b in range(a))
assert all(sum((Xf(s,a,k)-Xf(s,51,k))**2 for k in range(3)) < 10000 for s in range(2) for a in range(57))
assert all(3 < i or top(i//2,58,(2*real(i%2)-1)*1099511627776+0.5,1099511627776,1099511627776) == 1 for i in range(8))
assert tot(0) < 16.197 and tot(1) < 16.371
```

The certificate's arrays, by value or by size: pc: 2 × 12; pb: 2 × 12; po: 2 × 12; pz: 2 × 12; ty = [[0, 0, 1, 1, 2, 2, 2, 2, 3, 3, 3, 3], [0, 0, 1, 1, 2, 2, 2, 2, 3, 3, 3, 3]]; qc: 2 × 8; qz: 2 × 8; hv: 2 × 3; al = [2.2216225668682386, 2.274326517761566]; mu = [0.0006890705849734365, 0.00018658581098763354]; oz = [-0.3000000999999834, -0.3000000999999834]; nk = [12, 12]; nq = [8, 8]; ZP: 57; mg = [0.12, 0.35, 2.3, 0.82].

## Proof

Comments that start with `-->` or `/->` are Lean's own output: what is new in the first goal and its hypotheses before the next tactic, apart from very long entries. In them, … is a subterm that hasn't changed since that goal or hypothesis was last shown.

```lean
-- Left out here: 1032 repetitive declarations (Config, unit, unitOf, …, gaussian_poincare).
section
noncomputable section
namespace W
open QM Finset
variable {N up : ℕ} {L : List (ℝ × Space)}
def VV (L : List (ℝ × Space)) (y : Space) : ℝ := (L.map fun n => n.1 / ‖y - n.2‖).sum
@[fun_prop] lemma wVV (i : Fin N) : Weight fun x : Config N => VV L (x i) := by
  unfold VV
  induction L with
  | nil => simp; fun_prop
  | cons a l ih => simp only [List.map_cons, List.sum_cons]; fun_prop
lemma coul (x : Config N) : coulomb L x = (∑ i, ∑ j, 1/‖x i - x j‖)/2 - ∑ i, VV L (x i) := by
  rw [Kernel.sum_pairs _ (fun i j => by rw [norm_sub_rev])]
  simp [coulomb, VV]
def own (L : List (ℝ × Space)) (i : Fin N) (x : Config N) : ℝ := ∑ j, 1/‖x i - x j‖ - VV L (x i)
@[fun_prop] lemma wown (i : Fin N) : Weight (own L i) := by unfold own; fun_prop
lemma rest (i : Fin N) (x : Config N) : coulomb L x - own L i x =
    (∑ a : {a // a ≠ i}, ∑ b : {a // a ≠ i}, 1/‖x a - x b‖)/2 - ∑ a : {a // a ≠ i}, VV L (x a) := by
  simp only [coul, own, Fintype.sum_eq_add_sum_subtype_ne _ i, sum_add_distrib, norm_sub_rev _ (x i), sub_self, norm_zero]
  --> ⊢ (1 / 0 + ∑ i_1, 1 / ‖x i - x ↑i_1‖ + (∑ x_1, 1 / ‖x i - x ↑x_1‖ + ∑ x_1, ∑ i_1, 1 / ‖x ↑x_1 - x ↑i_1‖)) / 2 - (VV L (x i) + ∑ i_1, VV L (x ↑i_1)) - (1 / 0 + ∑ i_1, 1 / ‖x i - x ↑i_1‖ - VV L (x i)) = (∑ x_1, ∑ i_1, 1 / ‖x ↑x_1 - x ↑i_1‖) / 2 - ∑ i_1, VV L (x ↑i_1)
  ring
lemma en (φ : Config N → ℝ) : (molecule N up L).energy φ = ∫ x, (∑ i, gradSqOf i φ x)/2 + (coulomb L x + nuclearRepulsion L) * φ x^2 := by
  simp [Particles.energy, kinetic_eq, molecule, sum_div]
lemma enperm (φ : Config N → ℝ) (σ : Equiv.Perm (Fin N)) : (molecule N up L).energy (fun x => φ (x ∘ σ)) = (molecule N up L).energy φ := by
  rw [en, en]
  --> ⊢ ∫ (x : Config N), (∑ i, gradSqOf i (fun x => φ (x ∘ ⇑σ)) x) / 2 + (coulomb L x + nuclearRepulsion L) * φ (x ∘ ⇑σ) ^ 2 = ∫ (x : Config N), (∑ i, gradSqOf i φ x) / 2 + (coulomb L x + nuclearRepulsion L) * φ x ^ 2
  conv_rhs => rw [← integral_relabel σ]
  --> ⊢ … = ∫ (x : Config N), (∑ i, gradSqOf i φ (x ∘ ⇑σ)) / 2 + (coulomb L (x ∘ ⇑σ) + nuclearRepulsion L) * φ (x ∘ ⇑σ) ^ 2
  congr 1; funext x
  --> x : Config N
  --> ⊢ (∑ i, gradSqOf i (fun x => φ (x ∘ ⇑σ)) x) / 2 + (coulomb L x + nuclearRepulsion L) * φ (x ∘ ⇑σ) ^ 2 = (∑ i, gradSqOf i φ (x ∘ ⇑σ)) / 2 + (coulomb L (x ∘ ⇑σ) + nuclearRepulsion L) * φ (x ∘ ⇑σ) ^ 2
  have : coulomb L (x ∘ σ) = coulomb L x := by
    rw [coul, coul]; congr 1
    --> ⊢ (∑ i, ∑ j, 1 / ‖(x ∘ ⇑σ) i - (x ∘ ⇑σ) j‖) / 2 = (∑ i, ∑ j, 1 / ‖x i - x j‖) / 2
    · congr 1; /-> ⊢ ∑ i, ∑ j, 1 / ‖(x ∘ ⇑σ) i - (x ∘ ⇑σ) j‖ = ∑ i, ∑ j, 1 / ‖x i - x j‖ -/ exact Fintype.sum_equiv σ _ _ fun i => Fintype.sum_equiv σ _ _ fun _ => rfl
    --> ⊢ ∑ i, VV L ((x ∘ ⇑σ) i) = ∑ i, VV L (x i)
    · exact Fintype.sum_equiv σ _ _ fun _ => rfl
  rw [this, ← Equiv.sum_comp σ]
  --> ⊢ (∑ i, gradSqOf (σ i) (fun x => φ (x ∘ ⇑σ)) x) / 2 + … = (∑ i, gradSqOf i φ (x ∘ ⇑σ)) / 2 + (coulomb L x + nuclearRepulsion L) * φ (x ∘ ⇑σ) ^ 2
  simp only [gradSqOf, pd_relabel]
def PP (up : ℕ) (i : Fin N) (φ : Config N → ℝ) := ∀ a b : Fin N, a ≠ i → b ≠ i → a ≠ b → (a.val < up ↔ b.val < up) → ∀ x, φ (x ∘ Equiv.swap a b) = -φ x
lemma sep {E : ℝ} (hE : AtLeast (molecule N up L) E) {i : Fin N} {φ : Config N → ℝ} (ht : Test φ) (hp : PP up i φ)
    (hs : ∀ x ∈ tsupport φ, ∀ j, j ≠ i → ‖x j‖ < ‖x i‖) : E * ∫ x, φ x^2 ≤ (molecule N up L).energy φ := by
  let S := univ.filter fun j : Fin N => (j.val < up ↔ i.val < up)
  let c (j : Fin N) : ℝ := if j = i then 1 else -1
  let u (j : Fin N) (x : Config N) := φ (x ∘ Equiv.swap i j)
  have hu (j) : Test (u j) := ht.comp (.perm _) (contDiff_pi.2 fun k => contDiff_apply _ _ _)
  have h := hE (fun x => ∑ j ∈ S, c j * u j x) (Test.sum _ fun j _ => (hu j).const_mul _) (by
    --> ⊢ (molecule N up L).Allowed fun x => ∑ j ∈ S, c j * u j x
    intro a b hab sp x
    --> a b : Fin N;  hab : a ≠ b;  sp : ↑a < up ↔ ↑b < up;  x : Fin N → Space
    --> ⊢ (fun x => ∑ j ∈ S, c j * u j x) (x ∘ ⇑(Equiv.swap a b)) = -(fun x => ∑ j ∈ S, c j * u j x) x
    simp only [← sum_neg_distrib]
    --> ⊢ ∑ j ∈ S, c j * u j (x ∘ ⇑(Equiv.swap a b)) = ∑ x_1 ∈ S, -(c x_1 * u x_1 x)
    refine sum_equiv (Equiv.swap a b) (fun j => by simp only [S, mem_filter, mem_univ]; grind) fun j hj => ?_
    --> j : Fin N;  hj : j ∈ S
    --> ⊢ c j * u j (x ∘ ⇑(Equiv.swap a b)) = -(c ((Equiv.swap a b) j) * u ((Equiv.swap a b) j) x)
    have hj : j.val < up ↔ i.val < up := by simpa [S] using hj
    have key (b : Fin N) (hb : i ≠ b) (sp : i.val < up ↔ b.val < up) :
        c j * u j (x ∘ Equiv.swap i b) = -(c (Equiv.swap i b j) * u (Equiv.swap i b j) x) := by
      by_cases h1 : j = i
      --> h1 : j = i
      · simp [c, u, h1, hb.symm]
      --> h1 : ¬j = i
      by_cases h2 : j = b
      --> h2 : j = b
      · simp [c, u, h2, hb.symm, Function.comp_def]
      --> h2 : ¬j = b
      rw [Equiv.swap_apply_of_ne_of_ne h1 h2, ← mul_neg]
      --> ⊢ c j * u j (x ∘ ⇑(Equiv.swap i b)) = c j * -u j x
      simp only [u]
      --> ⊢ c j * φ ((x ∘ ⇑(Equiv.swap i b)) ∘ ⇑(Equiv.swap i j)) = c j * -φ (x ∘ ⇑(Equiv.swap i j))
      rw [← hp j b h1 hb.symm h2 (hj.trans sp)]
      --> ⊢ c j * φ ((x ∘ ⇑(Equiv.swap i b)) ∘ ⇑(Equiv.swap i j)) = c j * φ ((x ∘ ⇑(Equiv.swap i j)) ∘ ⇑(Equiv.swap j b))
      congr 2; funext k; simp only [Function.comp]; congr 1; /-> k : Fin N  ⊢ (Equiv.swap i b) ((Equiv.swap i j) k) = (Equiv.swap i j) ((Equiv.swap j b) k) -/ grind
    by_cases h1 : a = i
    --> h1 : a = i
    · subst h1; /-> hp : PP up a φ;  hs : ∀ x ∈ tsupport φ, ∀ (j : Fin N), j ≠ a → ‖x j‖ < ‖x a‖;  hj : ↑j < up ↔ ↑a < up;  key : ∀ (b : Fin N), a ≠ b → (↑a < up ↔ ↑b < up) → c j * u j (x ∘ ⇑(Equiv.swap a b)) = -(c ((Equiv.swap a b) j) * u ((Equiv.swap a b) j) x) -/ exact key b hab sp
    --> h1 : ¬a = i
    by_cases h2 : b = i
    --> h2 : b = i
    · subst h2; rw [Equiv.swap_comm]; /-> hp : PP up b φ;  hs : ∀ x ∈ tsupport φ, ∀ (j : Fin N), j ≠ b → ‖x j‖ < ‖x b‖;  hj : ↑j < up ↔ ↑b < up;  key : ∀ (b_1 : Fin N), b ≠ b_1 → (↑b < up ↔ ↑b_1 < up) → c j * u j (x ∘ ⇑(Equiv.swap b b_1)) = -(c ((Equiv.swap b b_1) j) * u ((Equiv.swap b b_1) j) x);  h1 : ¬a = b  ⊢ c j * u j (x ∘ ⇑(Equiv.swap b a)) = -(c ((Equiv.swap b a) j) * u ((Equiv.swap b a) j) x) -/ exact key a hab.symm sp.symm
    --> h2 : ¬b = i
    have : c (Equiv.swap a b j) = c j := if_congr (by clear key; grind) rfl rfl
    rw [this, ← mul_neg]; simp only [u]
    --> ⊢ c j * φ ((x ∘ ⇑(Equiv.swap a b)) ∘ ⇑(Equiv.swap i j)) = c j * -φ (x ∘ ⇑(Equiv.swap i ((Equiv.swap a b) j)))
    rw [← hp a b h1 h2 hab sp]
    --> ⊢ … = c j * φ (… ∘ ⇑(Equiv.swap a b))
    congr 2; funext k; simp only [Function.comp]; congr 1
    --> k : Fin N
    --> ⊢ (Equiv.swap a b) ((Equiv.swap i j) k) = (Equiv.swap i ((Equiv.swap a b) j)) ((Equiv.swap a b) k)
    rw [← (Equiv.swap a b).injective.swap_apply, Equiv.swap_apply_of_ne_of_ne (Ne.symm h1) (Ne.symm h2)])
  --> h : E * ∫ (x : Fin N → Space), (∑ j ∈ S, c j * u j x) ^ 2 ≤ (molecule N up L).energy fun x => ∑ j ∈ S, c j * u j x
  have z (j x) (h : x ∘ Equiv.swap i j ∉ tsupport φ) : u j x = 0 ∧ ∀ a k, pd (unitOf a k) (u j) x = 0 := by
    refine ⟨image_eq_zero_of_notMem_tsupport (f := φ) h, fun a k => ?_⟩
    --> a : Fin N;  k : Fin 3
    obtain ⟨b, rfl⟩ := (Equiv.swap i j).surjective a
    --> b : Fin N  ⊢ pd (unitOf ((Equiv.swap i j) b) k) (u j) x = 0
    simp only [u]; rw [pd_relabel, pd, fderiv_of_notMem_tsupport _ h]; /-> ⊢ 0 (unitOf b k) = 0 -/ rfl
  have d (a b) (h : b ≠ a) (x : Config N) : x ∘ Equiv.swap i a ∉ tsupport φ ∨ x ∘ Equiv.swap i b ∉ tsupport φ := by
    by_contra! H
    --> H : x ∘ ⇑(Equiv.swap i a) ∈ tsupport φ ∧ x ∘ ⇑(Equiv.swap i b) ∈ tsupport φ  ⊢ False
    have h1 := hs _ H.1 (Equiv.swap i a b) (by simpa [Equiv.swap_apply_eq_iff] using h)
    --> h1 : ‖(x ∘ ⇑(Equiv.swap i a)) ((Equiv.swap i a) b)‖ < ‖(x ∘ ⇑(Equiv.swap i a)) i‖
    have h2 := hs _ H.2 (Equiv.swap i b a) (by simpa [Equiv.swap_apply_eq_iff] using h.symm)
    --> h2 : ‖(x ∘ ⇑(Equiv.swap i b)) ((Equiv.swap i b) a)‖ < ‖(x ∘ ⇑(Equiv.swap i b)) i‖
    simp at h1 h2; /-> h1 : ‖x b‖ < ‖x a‖;  h2 : ‖x a‖ < ‖x b‖ -/ linarith
  have dg (M : Fin N → Fin N → ℝ) (m) (h1 : ∀ a, M a a = m) (h2 : ∀ a b, b ≠ a → M a b = 0) : ∑ a ∈ S, ∑ b ∈ S, c a * M a b * c b = S.card * m := by
    rw [← nsmul_eq_mul, ← sum_const]
    --> ⊢ ∑ a ∈ S, ∑ b ∈ S, c a * M a b * c b = ∑ _x ∈ S, m
    refine sum_congr rfl fun a ha => ?_
    --> a : Fin N;  ha : a ∈ S  ⊢ ∑ b ∈ S, c a * M a b * c b = m
    rw [sum_eq_single_of_mem a ha fun b _ h => by simp [h2 a b h], h1]
    --> ⊢ c a * m * c a = m
    simp only [c]; /-> ⊢ ((if a = i then 1 else -1) * m * if a = i then 1 else -1) = m -/ split_ifs <;> ring
  rw [← form_self, form_sum_sum (Weight.molecule _ _) _ _ _ _ (fun j _ => (hu j).trial) (fun j _ => (hu j).trial)] at h
  --> h : … ≤ ∑ i ∈ S, ∑ j ∈ S, c i * form (molecule N up L) (u i) (u j) * c j
  simp only [sq] at h ⊢
  --> h : E * ∫ (x : Fin N → Space), (∑ j ∈ S, c j * u j x) * ∑ j ∈ S, c j * u j x ≤ …
  --> ⊢ E * ∫ (x : Config N), φ x * φ x ≤ (molecule N up L).energy φ
  rw [integral_sum_mul_sum _ _ _ _ (fun a _ b _ => (hu b).integrable_mul (hu a).continuous),
    dg (fun a b => ∫ x, u a x * u b x) (∫ x, φ x * φ x), dg (fun a b => form _ (u a) (u b)) ((molecule N up L).energy φ)] at h
  --> h : E * (↑(#S) * ∫ (x : Config N), φ x * φ x) ≤ ↑(#S) * (molecule N up L).energy φ
  · have : (0:ℝ) < S.card := Nat.cast_pos.2 (card_pos.2 ⟨i, by simp [S]⟩)
    exact le_of_mul_le_mul_left (by linarith) this
  --> h : E * (↑(#S) * ∫ (x : Config N), φ x * φ x) ≤ ∑ i ∈ S, ∑ j ∈ S, c i * form (molecule N up L) (u i) (u j) * c j
  --> ⊢ ∀ (a : Fin N), form (molecule N up L) (u a) (u a) = (molecule N up L).energy φ
  · intro a; rw [form_self]; /-> a : Fin N  ⊢ (molecule N up L).energy (u a) = (molecule N up L).energy φ -/ exact enperm _ _
  --> h : E * (↑(#S) * ∫ (x : Config N), φ x * φ x) ≤ ∑ i ∈ S, ∑ j ∈ S, c i * form (molecule N up L) (u i) (u j) * c j
  --> ⊢ ∀ (a b : Fin N), b ≠ a → form (molecule N up L) (u a) (u b) = 0
  · intro a b h
    --> a b : Fin N;  h : b ≠ a
    refine integral_eq_zero_of_ae (.of_forall fun x => ?_)
    --> x : Config N
    --> ⊢ (fun x => ∑ i, ∑ k, pd (unitOf i k) (u a) x * pd (unitOf i k) (u b) x / (2 * (molecule N up L).mass i) + (molecule N up L).potential x * (u a x * u b x)) x = 0 x
    rcases d a b h x with h | h <;> simp [z _ _ h]
  --> h : E * ∑ i ∈ S, ∑ j ∈ S, (c i * ∫ (x : Config N), u i x * u j x) * c j ≤ …
  --> ⊢ ∀ (a : Fin N), ∫ (x : Config N), u a x * u a x = ∫ (x : Config N), φ x * φ x
  · exact fun a => integral_relabel _ fun x => φ x * φ x
  --> h : E * ∑ i ∈ S, ∑ j ∈ S, (c i * ∫ (x : Config N), u i x * u j x) * c j ≤ …
  --> ⊢ ∀ (a b : Fin N), b ≠ a → ∫ (x : Config N), u a x * u b x = 0
  · intro a b h
    --> a b : Fin N;  h : b ≠ a
    refine integral_eq_zero_of_ae (.of_forall fun x => ?_)
    --> x : Config N  ⊢ (fun x => u a x * u b x) x = 0 x
    rcases d a b h x with h | h <;> simp [z _ _ h]

lemma jac (A : Config N ≃L[ℝ] Config N) (c : Config N) (F : Config N → ℝ) (hF : Integrable F) :
    Integrable (fun x => F (A x + c)) ∧ (0 ≤ ∫ x, F (A x + c) → 0 ≤ ∫ x, F x) := by
  have hd := A.toLinearEquiv.isUnit_det'.ne_zero
  --> hd : LinearMap.det ↑↑A ≠ 0
  have m : Measure.map A.toHomeomorph.toMeasurableEquiv volume = _ := Measure.map_linearMap_addHaar_eq_smul_addHaar volume hd
  --> m : Measure.map (⇑A.toHomeomorph.toMeasurableEquiv) volume = ENNReal.ofReal |(LinearMap.det ↑↑A)⁻¹| • volume
  constructor
  --> ⊢ Integrable (fun x => F (A x + c)) volume
  · refine (integrable_map_equiv A.toHomeomorph.toMeasurableEquiv (fun x => F (x+c))).1 ?_
    --> ⊢ Integrable (fun x => F (x + c)) (Measure.map (⇑A.toHomeomorph.toMeasurableEquiv) volume)
    rw [m]; /-> ⊢ Integrable (fun x => F (x + c)) (ENNReal.ofReal |(LinearMap.det ↑↑A)⁻¹| • volume) -/ exact (hF.comp_add_right c).smul_measure ENNReal.ofReal_ne_top
  --> ⊢ 0 ≤ ∫ (x : Config N), F (A x + c) → 0 ≤ ∫ (x : Config N), F x
  · intro h
    --> h : 0 ≤ ∫ (x : Config N), F (A x + c)
    have := h.trans_eq (integral_map_equiv A.toHomeomorph.toMeasurableEquiv (fun x => F (x+c))).symm
    --> this : 0 ≤ ∫ (y : Config N), F (y + c) ∂Measure.map (⇑A.toHomeomorph.toMeasurableEquiv) volume
    rw [m, integral_smul_measure, integral_add_right_eq_self, ENNReal.toReal_ofReal (abs_nonneg _)] at this
    --> this : 0 ≤ |(LinearMap.det ↑↑A)⁻¹| • ∫ (x : Config N), F x ∂volume
    exact nonneg_of_mul_nonneg_right this (abs_pos.2 (inv_ne_zero hd))

lemma removal {E : ℝ} (hE : AtLeast (molecule N up L) E) (hL : ∀ y, 0 ≤ VV L y) {i : Fin N} {φ : Config N → ℝ} (ht : Test φ) (hp : PP up i φ) :
    (∫ x, gradSqOf i φ x)/2 + (∫ x, own L i x * φ x^2) + E * ∫ x, φ x^2 ≤ (molecule N up L).energy φ := by
  obtain ⟨R, R0, hR⟩ := ht.compact.isCompact.isBounded.exists_pos_norm_le
  --> R : ℝ;  R0 : R > 0;  hR : ∀ x ∈ tsupport φ, ‖x‖ ≤ R
  obtain ⟨y, hy⟩ := exists_norm_eq Space (show 0 ≤ 2*R+1 by linarith)
  --> y : Space;  hy : ‖y‖ = 2 * R + 1
  let I (φ : Config N → ℝ) (x) := (∑ i, gradSqOf i φ x)/2 + (coulomb L x + nuclearRepulsion L) * φ x^2
  have hI (φ) (h : Test φ) : Integrable (I φ) := by simp only [I]; /-> ⊢ Integrable (fun x => (∑ i, gradSqOf i φ x) / 2 + (coulomb L x + nuclearRepulsion L) * φ x ^ 2) volume -/ fun_prop
  have eI (φ) : (molecule N up L).energy φ = ∫ x, I φ x := en φ
  let G (s : ℝ) := (∫ x, I φ x) + (s^2-1)/2 * (∫ x, gradSqOf i φ x) - (∫ x, own L i x * φ x^2) + (N*s-E) * ∫ x, φ x^2
  suffices H : Set.Ioo 0 1 ⊆ {s | 0 ≤ G s} by
    --> H : Set.Ioo 0 1 ⊆ {s | 0 ≤ G s}
    have : 0 ≤ G 0 := closure_minimal H (isClosed_le continuous_const (by simp only [G]; fun_prop)) (by simp)
    simp only [G] at this; rw [eI]; /-> this : 0 ≤ (((∫ (x : Config N), I φ x) + (0 ^ 2 - 1) / 2 * ∫ (x : Config N), gradSqOf i φ x) - ∫ (x : Config N), own L i x * φ x ^ 2) + (↑N * 0 - E) * ∫ (x : Config N), φ x ^ 2  ⊢ … ≤ ∫ (x : Config N), I φ x -/ linarith
  rintro s ⟨s0, s1⟩
  --> s : ℝ;  s0 : 0 < s;  s1 : s < 1  ⊢ s ∈ {s | 0 ≤ G s}
  let d (j : Fin N) : ℝ := if j = i then s else 1
  have d0 (j) : d j ≠ 0 := by simp only [d]; /-> ⊢ (if j = i then s else 1) ≠ 0 -/ split_ifs <;> positivity
  obtain ⟨A, hA⟩ : ∃ A : Config N ≃L[ℝ] Config N, ∀ x j, A x j = d j • x j :=
    ⟨(LinearEquiv.piCongrRight fun j => LinearEquiv.smulOfNeZero ℝ Space (d j) (d0 j)).toContinuousLinearEquiv, fun _ _ => rfl⟩
  let c : Config N := Pi.single i y
  have a1 (x) : (A x + c) i = s • x i + y := by simp [hA, d, c]
  have a2 (x j) (h : j ≠ i) : (A x + c) j = x j := by simp [hA, d, c, h]
  obtain ⟨χ, hχ⟩ : ∃ χ, χ = fun x => φ (A x + c) := ⟨_, rfl⟩
  have tχ : Test χ := hχ ▸ ht.comp ((Proper.equiv A).add_const c) (A.contDiff.add contDiff_const)
  have far (x) (hx : x ∈ tsupport χ) (j) (h : j ≠ i) : ‖x j‖ ≤ R ∧ R+1 ≤ s * ‖x i‖ := by
    have : A x + c ∈ tsupport φ := by
      rw [hχ] at hx
      --> hx : x ∈ tsupport fun x => φ (A x + c)
      exact tsupport_comp_subset_preimage φ (f := fun x => A x + c) (by fun_prop) hx
    have b (j) := (norm_le_pi_norm _ j).trans (hR _ this)
    --> b : ∀ (j : Fin N), ‖(A x + c) j‖ ≤ R
    refine ⟨by simpa only [a2 x j h] using b j, ?_⟩
    --> ⊢ R + 1 ≤ s * ‖x i‖
    have h1 := b i
    --> h1 : ‖(A x + c) i‖ ≤ R
    have h2 := norm_sub_le (s • x i + y) (s • x i)
    --> h2 : ‖s • x i + y - s • x i‖ ≤ ‖s • x i + y‖ + ‖s • x i‖
    rw [a1] at h1
    --> h1 : ‖s • x i + y‖ ≤ R
    rw [add_sub_cancel_left, norm_smul, Real.norm_of_nonneg s0.le] at h2; /-> h2 : ‖y‖ ≤ ‖s • x i + y‖ + s * ‖x i‖ -/ linarith
  have h := sep hE (i := i) tχ (by
    --> ⊢ PP up i χ
    intro a b ha hb hab sp x
    --> a b : Fin N;  ha : a ≠ i;  hb : b ≠ i;  hab : a ≠ b;  sp : ↑a < up ↔ ↑b < up;  x : Fin N → Space
    --> ⊢ χ (x ∘ ⇑(Equiv.swap a b)) = -χ x
    simp only [hχ]; rw [← hp a b ha hb hab sp]; congr 1; funext j
    --> j : Fin N  ⊢ (A (x ∘ ⇑(Equiv.swap a b)) + c) j = ((A x + c) ∘ ⇑(Equiv.swap a b)) j
    by_cases h : j = i
    --> h : j = i
    · simp only [h, Function.comp_apply, a1, Equiv.swap_apply_of_ne_of_ne ha.symm hb.symm]
    --> h : ¬j = i
    · rw [Function.comp_apply, a2 _ _ h, a2]; /-> ⊢ (x ∘ ⇑(Equiv.swap a b)) j = x ((Equiv.swap a b) j) -/ rfl
      --> ⊢ (Equiv.swap a b) j ≠ i
      rw [Equiv.swap_apply_def]; split_ifs <;> assumption) (fun x hx j h => by have := far x hx j h; /-> x : Config N;  hx : x ∈ tsupport χ;  j : Fin N;  h : j ≠ i;  this : ‖x j‖ ≤ R ∧ R + 1 ≤ s * ‖x i‖  ⊢ ‖x j‖ < ‖x i‖ -/ nlinarith [norm_nonneg (x i)])
  --> h : E * ∫ (x : Config N), χ x ^ 2 ≤ (molecule N up L).energy χ
  have i1 := hI φ ht
  --> i1 : Integrable (I φ) volume
  have i2 : Integrable fun x => (s^2-1)/2 * gradSqOf i φ x - own L i x * φ x^2 + (N*s-E) * φ x^2 := by fun_prop
  obtain ⟨j1, j2⟩ := jac A c _ (i1.add i2)
  --> j1 : Integrable (fun x => (I φ + fun x => (s ^ 2 - 1) / 2 * gradSqOf i φ x - own L i x * φ x ^ 2 + (↑N * s - E) * φ x ^ 2) (A x + c)) volume
  --> j2 : 0 ≤ ∫ (x : Config N), (I φ + fun x => (s ^ 2 - 1) / 2 * gradSqOf i φ x - own L i x * φ x ^ 2 + (↑N * s - E) * φ x ^ 2) (A x + c) → 0 ≤ ∫ (x : Config N), (I φ + fun x => (s ^ 2 - 1) / 2 * gradSqOf i φ x - own L i x * φ x ^ 2 + (↑N * s - E) * φ x ^ 2) x
  have i3 : Integrable fun x => E * χ x^2 := by fun_prop
  rw [eI, ← sub_nonneg, ← integral_const_mul, ← integral_sub (hI χ tχ) i3] at h
  --> h : 0 ≤ ∫ (a : Config N), I χ a - E * χ a ^ 2
  have := j2 (h.trans (integral_mono ((hI χ tχ).sub i3) j1 fun x => by
    --> x : Config N
    --> ⊢ I χ x - E * χ x ^ 2 ≤ (I φ + fun x => (s ^ 2 - 1) / 2 * gradSqOf i φ x - own L i x * φ x ^ 2 + (↑N * s - E) * φ x ^ 2) (A x + c)
    have g (j) : gradSqOf j χ x = gradSqOf j φ (A x + c) + if j = i then (s^2-1) * gradSqOf j φ (A x + c) else 0 := by
      have e (k) : A (unitOf j k) = d j • unitOf j k := by
        funext l; /-> l : Fin N  ⊢ A (unitOf j k) l = (d j • unitOf j k) l -/ by_cases h : l = j <;> simp [hA, unitOf, h]
      have : gradSqOf j χ x = d j^2 * gradSqOf j φ (A x + c) := by
        simp only [gradSqOf, hχ, pd_affine, e]
        --> ⊢ ∑ x_1, pd (d j • unitOf j x_1) φ (A x + c) ^ 2 = d j ^ 2 * ∑ k, pd (unitOf j k) φ (A x + c) ^ 2
        simp only [pd, map_smul, smul_eq_mul, mul_pow, mul_sum]
      rw [this]; simp only [d]; /-> ⊢ (if j = i then s else 1) ^ 2 * gradSqOf j φ (A x + c) = … -/ split_ifs <;> ring
    have r : coulomb L x - own L i x = coulomb L (A x + c) - own L i (A x + c) := by
      simp only [rest, fun a : {a // a ≠ i} => a2 x a a.2]
    have o : own L i x * χ x^2 ≤ N*s * χ x^2 := by
      by_cases h : χ x = 0
      --> h : χ x = 0
      · simp [h]
      --> h : ¬χ x = 0
      refine mul_le_mul_of_nonneg_right ?_ (sq_nonneg _)
      --> ⊢ own L i x ≤ ↑N * s
      have : ∑ j, 1/‖x i - x j‖ ≤ ∑ j : Fin N, s := sum_le_sum fun j _ => by
        --> j : Fin N;  x✝ : j ∈ univ  ⊢ 1 / ‖x i - x j‖ ≤ s
        by_cases hj : j = i
        --> hj : j = i
        · simp [hj, s0.le]
        --> hj : ¬j = i
        have := far x (subset_tsupport _ h) j hj
        --> this : ‖x j‖ ≤ R ∧ R + 1 ≤ s * ‖x i‖
        refine div_le_of_le_mul₀ (norm_nonneg _) s0.le ?_
        --> ⊢ 1 ≤ s * ‖x i - x j‖
        nlinarith [norm_sub_norm_le (x i) (x j), norm_nonneg (x j)]
      simp only [sum_const, card_univ, Fintype.card_fin, nsmul_eq_mul] at this
      --> this : ∑ j, 1 / ‖x i - x j‖ ≤ ↑N * s
      unfold own; /-> ⊢ ∑ j, 1 / ‖x i - x j‖ - VV L (x i) ≤ ↑N * s -/ linarith [hL (x i)]
    simp only [Pi.add_apply, Pi.sub_apply, I, g, sum_add_distrib, sum_ite_eq', mem_univ, if_true]
    --> ⊢ (∑ x_1, gradSqOf x_1 φ (A x + c) + (s ^ 2 - 1) * gradSqOf i φ (A x + c)) / 2 + (coulomb L x + nuclearRepulsion L) * χ x ^ 2 - E * χ x ^ 2 ≤ (∑ x_1, gradSqOf x_1 φ (A x + c)) / 2 + (coulomb L (A x + c) + nuclearRepulsion L) * φ (A x + c) ^ 2 + ((s ^ 2 - 1) / 2 * gradSqOf i φ (A x + c) - own L i (A x + c) * φ (A x + c) ^ 2 + (↑N * s - E) * φ (A x + c) ^ 2)
    simp only [hχ] at o ⊢
    --> o : own L i x * φ (A x + c) ^ 2 ≤ ↑N * s * φ (A x + c) ^ 2
    --> ⊢ … + (coulomb L x + nuclearRepulsion L) * φ (A x + c) ^ 2 - E * φ (A x + c) ^ 2 ≤ …
    linear_combination o + φ (A x + c)^2 * r))
  --> this : 0 ≤ ∫ (x : Config N), (I φ + fun x => (s ^ 2 - 1) / 2 * gradSqOf i φ x - own L i x * φ x ^ 2 + (↑N * s - E) * φ x ^ 2) x
  rw [integral_add' i1 i2] at this
  --> this : 0 ≤ (∫ (a : Config N), I φ a) + ∫ (a : Config N), (s ^ 2 - 1) / 2 * gradSqOf i φ a - own L i a * φ a ^ 2 + (↑N * s - E) * φ a ^ 2
  simp only [Set.mem_setOf_eq, G]
  --> ⊢ 0 ≤ (((∫ (x : Config N), I φ x) + (s ^ 2 - 1) / 2 * ∫ (x : Config N), gradSqOf i φ x) - ∫ (x : Config N), own L i x * φ x ^ 2) + (↑N * s - E) * ∫ (x : Config N), φ x ^ 2
  generalize ∫ x, I φ x = t at this ⊢
  --> t : ℝ
  --> this : 0 ≤ t + ∫ (a : Config N), (s ^ 2 - 1) / 2 * gradSqOf i φ a - own L i a * φ a ^ 2 + (↑N * s - E) * φ a ^ 2
  --> ⊢ 0 ≤ ((t + …) - …) + …
  simp (disch := fun_prop) only [integral_add, integral_sub, integral_const_mul] at this
  --> this : 0 ≤ t + ((((s ^ 2 - 1) / 2 * ∫ (a : Config N), gradSqOf i φ a) - ∫ (a : Config N), own L i a * φ a ^ 2) + (↑N * s - E) * ∫ (a : Config N), φ a ^ 2)
  linarith
end W
end
end

-- Module Mas
section
noncomputable section
namespace W
open QM Finset
variable {N up : ℕ} {L : List (ℝ × Space)}
lemma gsp {f : Space → ℝ} (hf : Differentiable ℝ f) (i : Fin N) (x) : kinetic (molecule N up L).mass (fun x => f (x i)) x = gradSq f (x i)/2 := by
  simp only [kinetic_eq, molecule, gradSqOf, pd_particle _ _ _ (hf _)]
  --> ⊢ ∑ x_1, (∑ x_2, (if i = x_1 then pd (unit x_2) f (x i) else 0) ^ 2) / (2 * 1) = gradSq f (x i) / 2
  rw [sum_eq_single i] <;> simp +contextual [gradSq, eq_comm (a := i)]
structure Nice (f : Space → ℝ) : Prop where
  te : Tempered f
  sm : ContDiff ℝ (⊤ : ℕ∞) f
  le : ∀ y, f y^2 ≤ 1
  gr : ∃ C > 0, ∀ y, gradSq f y ≤ C
lemma tmul {f : Space → ℝ} (hf : ContDiff ℝ (⊤ : ℕ∞) f) {ψ : Config N → ℝ} (ht : Test ψ) (i : Fin N) : Test fun x => f (x i) * ψ x :=
  ht.smooth_mul (hf.comp (contDiff_apply _ _ _))
def BB (up : ℕ) (L) (E : ℝ) (φ : Config N → ℝ) := (molecule N up L).energy φ - E * ∫ x, φ x^2
lemma near {E δ : ℝ} (hE : AtLeast (molecule 216 up L) E) {f} (hf : Nice f) (d0 : 0 < δ) :
    ∀ᶠ ε in nhds (0:ℝ), ∀ ψ : Config 216 → ℝ, Test ψ → Pauli up ψ → ∫ x, ψ x^2 = 1 → (molecule 216 up L).energy ψ ≤ E + ε →
    ∑ i, BB up L E (fun x => f (x i) * ψ x) ≤ (∑ i, ∫ x, gradSq f (x i)/2 * ψ x^2) + δ := by
  obtain ⟨te, sm, le, C, C0, hC⟩ := hf
  --> te : Tempered f;  sm : ContDiff ℝ (↑⊤) f;  le : ∀ (y : Space), f y ^ 2 ≤ 1;  C : ℝ;  C0 : C > 0
  --> hC : ∀ (y : Space), gradSq f y ≤ C
  obtain ⟨t, t0, t1, t2⟩ : ∃ t : ℝ, 0 < t ∧ t ≤ 1/432 ∧ t ≤ δ/(2*216*C) := ⟨min _ _, by positivity, min_le_left _ _, min_le_right _ _⟩
  rw [le_div_iff₀ (by positivity)] at t2
  --> t2 : t * (2 * 216 * C) ≤ δ
  filter_upwards [gt_mem_nhds (show 0 < t*δ/2 by positivity)] with ε he ψ ht hp hn hen
  --> ε : ℝ;  he : ε < t * δ / 2;  ψ : Config 216 → ℝ;  ht : Test ψ;  hp : Pauli up ψ
  --> hn : ∫ (x : Config 216), ψ x ^ 2 = 1;  hen : (molecule 216 up L).energy ψ ≤ E + ε
  have df : Differentiable ℝ f := sm.differentiable (by simp)
  let D (x : Config 216) := 1 - t * ∑ i, f (x i)^2
  have hD (x) : 1/2 ≤ D x := by
    have : ∑ i, f (x i)^2 ≤ 216 := (sum_le_sum fun i _ => le (x i)).trans (by simp)
    simp only [D]; /-> ⊢ 1 / 2 ≤ 1 - t * ∑ i, f (x i) ^ 2 -/ nlinarith
  have D0 (x) : 0 < D x := by linarith [hD x]
  have sD : ContDiff ℝ (⊤ : ℕ∞) D := by simp only [D]; /-> ⊢ ContDiff ℝ ↑⊤ fun x => 1 - t * ∑ i, f (x i) ^ 2 -/ fun_prop
  obtain ⟨c, hc⟩ : ∃ c, c = fun x => √(D x) := ⟨_, rfl⟩
  have tc : Tempered c := hc ▸ Tempered.sqrt (by simp only [D]; fun_prop) (by norm_num) hD
  have sc : ContDiff ℝ (⊤ : ℕ∞) c := hc ▸ sD.sqrt fun x => (D0 x).ne'
  have c2 (x) : c x^2 = D x := by rw [hc]; /-> ⊢ (fun x => √(D x)) x ^ 2 = D x -/ exact Real.sq_sqrt (D0 x).le
  have kc (x) : kinetic (molecule 216 up L).mass c x ≤ 216 * (t^2*C) := by
    have p (i k) : pd (unitOf i k) c x = -(t * f (x i)/c x) * pd (unit k) f (x i) := by
      rw [hc, pd_comp (Real.hasDerivAt_sqrt (D0 x).ne') (sD.differentiable (by simp) x)]
      --> ⊢ 1 / (2 * √(D x)) * pd (unitOf i k) D x = -(t * f (x i) / (fun x => √(D x)) x) * pd (unit k) f (x i)
      have : pd (unitOf i k) D x = -(t * (2 * f (x i) * pd (unit k) f (x i))) := by
        simp (disch := fun_prop) only [D, pd_sub, pd_const, pd_const_mul, pd_sum, pd_pow, pd_particle _ _ _ (df _)]
        --> ⊢ (0 - t * ∑ x_1, ↑2 * f (x x_1) ^ (2 - 1) * if x_1 = i then pd (unit k) f (x x_1) else 0) = …
        simp
      rw [this]; /-> ⊢ 1 / (2 * √(D x)) * -(t * (2 * f (x i) * pd (unit k) f (x i))) = … -/ ring
    rw [kinetic_eq]
    --> ⊢ ∑ i, gradSqOf i c x / (2 * (molecule 216 up L).mass i) ≤ 216 * (t ^ 2 * C)
    refine (sum_le_sum (g := fun _ => t^2*C) fun i _ => ?_).trans (by simp)
    --> i : Fin 216;  x✝ : i ∈ univ  ⊢ gradSqOf i c x / (2 * (molecule 216 up L).mass i) ≤ t ^ 2 * C
    simp only [gradSqOf, p, mul_pow, ← mul_sum, molecule, neg_sq, div_pow, c2]
    --> ⊢ (t ^ 2 * f (x i) ^ 2 / D x * ∑ i_1, pd (unit i_1) f (x i) ^ 2) / (2 * 1) ≤ t ^ 2 * C
    calc _ ≤ t^2*1/(1/2)*C/(2*1) := by gcongr; /-> ⊢ f (x i) ^ 2 ≤ 1 -/ exacts [le _, hD _, hC _]
      _ = _ := by ring
  have ims := ims_energy (S := molecule 216 up L) (Weight.molecule _ _) univ (χ := fun o : Option (Fin 216) => o.elim c fun i x => √t * f (x i))
    (by rintro (_|i) _; exact tc; simp only [Option.elim]; /-> i : Fin 216;  a✝ : some i ∈ univ  ⊢ Tempered fun x => √t * f (x i) -/ fun_prop)
    (fun x => by simp [Fintype.sum_option, c2, D, mul_pow, t0.le, mul_sum]) ht.trial
  --> ims : (∑ a, (molecule 216 up L).energy fun x => a.elim c (fun i x => √t * f (x i)) x * ψ x) = ((molecule 216 up L).perturb fun x => ∑ a, kinetic (molecule 216 up L).mass (a.elim c fun i x => √t * f (x i)) x).energy ψ
  have ks (φ : Config 216 → ℝ) (m x) : kinetic m (fun x => √t * φ x) x = t * kinetic m φ x := by
    simp only [kinetic_eq, gradSqOf, pd_const_mul, mul_pow, Real.sq_sqrt t0.le, ← mul_sum, mul_div_assoc]
  have es (φ : Config 216 → ℝ) : (molecule 216 up L).energy (fun x => √t * φ x) = t * (molecule 216 up L).energy φ := by
    simp only [Particles.energy, ks, ← integral_const_mul, mul_pow, Real.sq_sqrt t0.le]; congr 1; funext x; /-> x : Fin 216 → Space  ⊢ t * kinetic (molecule 216 up L).mass φ x + (molecule 216 up L).potential x * (t * φ x ^ 2) = t * (kinetic (molecule 216 up L).mass φ x + (molecule 216 up L).potential x * φ x ^ 2) -/ ring
  simp only [Fintype.sum_option, Option.elim, mul_assoc, es, ks, gsp df, ← mul_sum] at ims
  --> ims : (((molecule 216 up L).energy fun x => c x * ψ x) + t * ∑ i, (molecule 216 up L).energy fun x => f (x i) * ψ x) = ((molecule 216 up L).perturb fun x => kinetic (molecule 216 up L).mass c x + t * ∑ i, gradSq f (x i) / 2).energy ψ
  have wk : Weight (kinetic (molecule 216 up L).mass c) := by
    rw [funext (kinetic_eq _ c)]; unfold gradSqOf; /-> ⊢ Weight fun x => ∑ i, (∑ k, pd (unitOf i k) c x ^ 2) / (2 * (molecule 216 up L).mass i) -/ fun_prop
  have wg : Slow (gradSq f) := by unfold gradSq; /-> ⊢ Slow fun x => ∑ k, pd (unit k) f x ^ 2 -/ fun_prop
  generalize kinetic (molecule 216 up L).mass c = K at *
  --> K : (Fin 216 → Space) → ℝ;  kc : ∀ (x : Fin 216 → Space), K x ≤ 216 * (t ^ 2 * C)
  --> ims : … = ((molecule 216 up L).perturb fun x => K x + t * ∑ i, gradSq f (x i) / 2).energy ψ
  --> wk : Weight K
  rw [energy_perturb (Weight.molecule _ _) (by fun_prop) ht.trial] at ims
  --> ims : … = (molecule 216 up L).energy ψ + mean (fun x => K x + t * ∑ i, gradSq f (x i) / 2) ψ
  simp only [mean, add_mul, mul_assoc, sum_mul] at ims
  --> ims : … = (molecule 216 up L).energy ψ + ∫ (x : Fin 216 → Space), K x * ψ x ^ 2 + t * ∑ i, gradSq f (x i) / 2 * ψ x ^ 2
  simp (disch := fun_prop) only [integral_add, integral_const_mul, integral_finsetSum] at ims
  --> ims : … = (molecule 216 up L).energy ψ + ((∫ (a : Fin 216 → Space), K a * ψ a ^ 2) + t * ∑ i, ∫ (a : Fin 216 → Space), gradSq f (a i) / 2 * ψ a ^ 2)
  have b : ∫ x, K x * ψ x^2 ≤ ∫ x, 216 * (t^2*C) * ψ x^2 := integral_mono (by fun_prop) (by fun_prop) fun x => mul_le_mul_of_nonneg_right (kc x) (sq_nonneg _)
  rw [integral_const_mul, hn] at b
  --> b : ∫ (x : Fin 216 → Space), K x * ψ x ^ 2 ≤ 216 * (t ^ 2 * C) * 1
  have a := hE _ (ht.smooth_mul sc) (fun i j h1 h2 x => by
    --> i j : Fin 216;  h1 : i ≠ j;  h2 : ↑i < up ↔ ↑j < up;  x : Fin 216 → Space
    --> ⊢ c (x ∘ ⇑(Equiv.swap i j)) * ψ (x ∘ ⇑(Equiv.swap i j)) = -(c x * ψ x)
    simp only [hp i j h1 h2, hc, D, Function.comp_apply, Equiv.sum_comp (Equiv.swap i j) fun k => f (x k)^2, mul_neg])
  --> a : E * ∫ (x : Fin 216 → Space), (c x * ψ x) ^ 2 ≤ (molecule 216 up L).energy fun x => c x * ψ x
  simp only [mul_pow, c2, D, sub_mul, one_mul, mul_assoc, sum_mul] at a
  --> a : E * ∫ (x : Fin 216 → Space), ψ x ^ 2 - t * ∑ i, f (x i) ^ 2 * ψ x ^ 2 ≤ …
  simp (disch := fun_prop) only [integral_sub, integral_const_mul, integral_finsetSum, hn] at a
  --> a : E * (1 - t * ∑ i, ∫ (a : Fin 216 → Space), f (a i) ^ 2 * ψ a ^ 2) ≤ …
  simp only [BB, sum_sub_distrib, ← mul_sum, mul_pow]
  --> ⊢ (∑ x, (molecule 216 up L).energy fun x_1 => f (x_1 x) * ψ x_1) - E * ∑ i, ∫ (x : Config 216), f (x i) ^ 2 * ψ x ^ 2 ≤ …
  refine le_of_mul_le_mul_left ?_ t0
  --> ⊢ t * (… - …) ≤ t * (… + δ)
  linarith [mul_le_mul_of_nonneg_left t2 t0.le]

def Kin (f v : Space → ℝ) (κ : ℝ) := ∀ ψ : Config 216 → ℝ, Test ψ → Pauli 108 ψ → ∫ x, ψ x^2 = 1 →
  ∑ i, ∫ x, v (x i) * (f (x i) * ψ x)^2 ≤ (∑ i, (∫ x, gradSqOf i (fun x => f (x i) * ψ x) x)/2) + κ

lemma master {L'} (hL : ∀ y, 0 ≤ VV L y) {n : ℕ} (f v : Fin n → Space → ℝ) (c κ : Fin n → ℝ) (S : ℝ)
    (hf : ∀ k, Nice (f k)) (hv : ∀ k, Weight (v k)) (hk : ∀ k, Kin (f k) (v k) (κ k)) (hc : ∀ k, 0 ≤ c k)
    (h : ∀ᵐ x : Config 216, coulomb L' x - coulomb L x ≤ S + ∑ k, c k * ∑ i, ((v k (x i) + own L i x) * f k (x i)^2 - gradSq (f k) (x i)/2)) :
    (molecule 216 108 L').groundEnergy - (molecule 216 108 L).groundEnergy ≤ S + ∑ k, c k * κ k + nuclearRepulsion L' - nuclearRepulsion L := by
  have R := regular_molecule 216 108 L
  --> R : Regular (molecule 216 108 L)
  have hE := R.le_groundEnergy_iff.1 le_rfl
  --> hE : AtLeast (molecule 216 108 L) (molecule 216 108 L).groundEnergy
  refine le_of_forall_pos_le_add fun η e0 => ?_
  --> η : ℝ;  e0 : 0 < η
  --> ⊢ (molecule 216 108 L').groundEnergy - (molecule 216 108 L).groundEnergy ≤ S + ∑ k, c k * κ k + nuclearRepulsion L' - nuclearRepulsion L + η
  obtain ⟨δ, d0, d1⟩ := exists_pos_mul_lt e0 (∑ k, c k)
  --> δ : ℝ;  d0 : 0 < δ;  d1 : (∑ k, c k) * δ < η
  obtain ⟨ε, ε0, he, ε1⟩ := ((Filter.eventually_all.2 fun k => near hE (hf k) d0).and (gt_mem_nhds (sub_pos.2 d1))).exists_gt
  --> ε : ℝ;  ε0 : 0 < ε
  --> he : ∀ (i : Fin n) (ψ : Config 216 → ℝ), Test ψ → Pauli 108 ψ → ∫ (x : Config 216), ψ x ^ 2 = 1 → (molecule 216 108 L).energy ψ ≤ (molecule 216 108 L).groundEnergy + ε → (∑ i_1, BB 108 L (molecule 216 108 L).groundEnergy fun x => f i (x i_1) * ψ x) ≤ (∑ i_1, ∫ (x : Config 216), gradSq (f i) (x i_1) / 2 * ψ x ^ 2) + δ
  --> ε1 : ε < η - (∑ k, c k) * δ
  have := (R.le_groundEnergy_iff_states (E := (molecule 216 108 L).groundEnergy + ε)).not.1 (by linarith)
  --> this : ¬∀ (ψ : (Fin 216 → Space) → ℝ), (molecule 216 108 L).IsState ψ → (molecule 216 108 L).groundEnergy + ε ≤ (molecule 216 108 L).energy ψ
  push Not at this
  --> this : ∃ ψ, (molecule 216 108 L).IsState ψ ∧ (molecule 216 108 L).energy ψ < (molecule 216 108 L).groundEnergy + ε
  obtain ⟨ψ, st, en'⟩ := this
  --> ψ : (Fin 216 → Space) → ℝ;  st : (molecule 216 108 L).IsState ψ
  --> en' : (molecule 216 108 L).energy ψ < (molecule 216 108 L).groundEnergy + ε
  have up := (regular_molecule 216 108 L').le_groundEnergy_iff_states.1 le_rfl ψ st
  --> up : (molecule 216 108 L').groundEnergy ≤ (molecule 216 108 L').energy ψ
  have ht : Test ψ := ⟨st.1, st.2.1⟩
  obtain ⟨-, -, hp, hn⟩ := st
  --> hp : (molecule 216 108 L).Allowed ψ;  hn : ∫ (x : Fin 216 → Space), ψ x ^ 2 = 1
  let J (k i) (x : Config 216) := v k (x i) * (f k (x i) * ψ x)^2 + own L i x * (f k (x i) * ψ x)^2 - gradSq (f k) (x i)/2 * ψ x^2
  have hJ (k) : (∀ i, Integrable (J k i)) ∧ ∑ i, ∫ x, J k i x ≤ κ k + δ := by
    have a := he k ψ ht hp hn en'.le
    --> a : (∑ i, BB 108 L (molecule 216 108 L).groundEnergy fun x => f k (x i) * ψ x) ≤ (∑ i, ∫ (x : Config 216), gradSq (f k) (x i) / 2 * ψ x ^ 2) + δ
    have b := hk k ψ ht hp hn
    --> b : ∑ i, ∫ (x : Config 216), v k (x i) * (f k (x i) * ψ x) ^ 2 ≤ ∑ i, (∫ (x : Config 216), gradSqOf i (fun x => f k (x i) * ψ x) x) / 2 + κ k
    have r := sum_le_sum (s := univ) fun i _ => removal hE hL (i := i) (tmul (hf k).sm ht i) (fun a b ha hb h1 h2 x => by
      --> i : Fin 216;  x✝ : i ∈ univ;  a b : Fin 216;  ha : a ≠ i;  hb : b ≠ i;  h1 : a ≠ b
      --> h2 : ↑a < 108 ↔ ↑b < 108;  x : Fin 216 → Space
      --> ⊢ f k ((x ∘ ⇑(Equiv.swap a b)) i) * ψ (x ∘ ⇑(Equiv.swap a b)) = -(f k (x i) * ψ x)
      simp only [hp a b h1 h2, Function.comp_apply, Equiv.swap_apply_of_ne_of_ne ha.symm hb.symm, mul_neg])
    --> r : ∑ i, (((∫ (x : Config 216), gradSqOf i (fun x => f k (x i) * ψ x) x) / 2 + ∫ (x : Config 216), own L i x * (f k (x i) * ψ x) ^ 2) + (molecule 216 108 L).groundEnergy * ∫ (x : Config 216), (f k (x i) * ψ x) ^ 2) ≤ ∑ i, (molecule 216 108 L).energy fun x => f k (x i) * ψ x
    have te := (hf k).te
    --> te : Tempered (f k)
    have w := hv k
    --> w : Weight (v k)
    simp only [J]
    --> ⊢ (∀ (i : Fin 216), Integrable (fun x => v k (x i) * (f k (x i) * ψ x) ^ 2 + own L i x * (f k (x i) * ψ x) ^ 2 - gradSq (f k) (x i) / 2 * ψ x ^ 2) volume) ∧ ∑ x, ∫ (x_1 : Config 216), v k (x_1 x) * (f k (x_1 x) * ψ x_1) ^ 2 + own L x x_1 * (f k (x_1 x) * ψ x_1) ^ 2 - gradSq (f k) (x_1 x) / 2 * ψ x_1 ^ 2 ≤ κ k + δ
    generalize f k = F at *
    --> F : Space → ℝ
    --> a : (∑ i, BB 108 L (molecule 216 108 L).groundEnergy fun x => F (x i) * ψ x) ≤ (∑ i, ∫ (x : Config 216), gradSq F (x i) / 2 * ψ x ^ 2) + δ
    --> b : ∑ i, ∫ (x : Config 216), v k (x i) * (F (x i) * ψ x) ^ 2 ≤ ∑ i, (∫ (x : Config 216), gradSqOf i (fun x => F (x i) * ψ x) x) / 2 + κ k
    --> r : ∑ i, (((∫ (x : Config 216), gradSqOf i (fun x => F (x i) * ψ x) x) / 2 + ∫ (x : Config 216), own L i x * (F (x i) * ψ x) ^ 2) + (molecule 216 108 L).groundEnergy * ∫ (x : Config 216), (F (x i) * ψ x) ^ 2) ≤ ∑ i, (molecule 216 108 L).energy fun x => F (x i) * ψ x
    --> te : Tempered F
    --> ⊢ (∀ (i : Fin 216), Integrable (fun x => v k (x i) * (F (x i) * ψ x) ^ 2 + own L i x * (F (x i) * ψ x) ^ 2 - gradSq F (x i) / 2 * ψ x ^ 2) volume) ∧ ∑ x, ∫ (x_1 : Config 216), v k (x_1 x) * (F (x_1 x) * ψ x_1) ^ 2 + own L x x_1 * (F (x_1 x) * ψ x_1) ^ 2 - gradSq F (x_1 x) / 2 * ψ x_1 ^ 2 ≤ κ k + δ
    generalize v k = V at *
    --> V : Space → ℝ;  w : Weight V;  b : ∑ i, ∫ (x : Config 216), V (x i) * (F (x i) * ψ x) ^ 2 ≤ …
    --> ⊢ (∀ (i : Fin 216), Integrable (fun x => V (x i) * (F (x i) * ψ x) ^ 2 + own L i x * (F (x i) * ψ x) ^ 2 - gradSq F (x i) / 2 * ψ x ^ 2) volume) ∧ ∑ x, ∫ (x_1 : Config 216), V (x_1 x) * (F (x_1 x) * ψ x_1) ^ 2 + … - gradSq F (x_1 x) / 2 * ψ x_1 ^ 2 ≤ κ k + δ
    have wg : Slow (gradSq F) := by unfold gradSq; /-> ⊢ Slow fun x => ∑ k, pd (unit k) F x ^ 2 -/ fun_prop
    generalize gradSq F = G at *
    --> G : Space → ℝ;  a : … ≤ (∑ i, ∫ (x : Config 216), G (x i) / 2 * ψ x ^ 2) + δ;  wg : Slow G
    --> ⊢ (∀ (i : Fin 216), Integrable (fun x => … - G (x i) / 2 * ψ x ^ 2) volume) ∧ ∑ x, ∫ (x_1 : Config 216), … - G (x_1 x) / 2 * ψ x_1 ^ 2 ≤ κ k + δ
    refine ⟨fun i => by fun_prop, ?_⟩
    --> ⊢ ∑ x, ∫ (x_1 : Config 216), V (x_1 x) * (F (x_1 x) * ψ x_1) ^ 2 + own L x x_1 * (F (x_1 x) * ψ x_1) ^ 2 - G (x_1 x) / 2 * ψ x_1 ^ 2 ≤ κ k + δ
    simp (disch := fun_prop) only [integral_add, integral_sub]
    --> ⊢ ∑ x, (((∫ (a : Config 216), V (a x) * (F (a x) * ψ a) ^ 2) + ∫ (a : Config 216), own L x a * (F (a x) * ψ a) ^ 2) - ∫ (a : Config 216), G (a x) / 2 * ψ a ^ 2) ≤ κ k + δ
    simp only [BB, sum_add_distrib, sum_sub_distrib] at a r ⊢
    --> a : (∑ x, (molecule 216 108 L).energy fun x_1 => F (x_1 x) * ψ x_1) - ∑ x, (molecule 216 108 L).groundEnergy * ∫ (x_1 : Config 216), (F (x_1 x) * ψ x_1) ^ 2 ≤ …
    --> r : (∑ x, (∫ (x_1 : Config 216), gradSqOf x (fun x_2 => F (x_2 x) * ψ x_2) x_1) / 2 + ∑ x, ∫ (x_1 : Config 216), own L x x_1 * (F (x_1 x) * ψ x_1) ^ 2) + ∑ x, (molecule 216 108 L).groundEnergy * ∫ (x_1 : Config 216), (F (x_1 x) * ψ x_1) ^ 2 ≤ …
    --> ⊢ ((∑ x, ∫ (a : Config 216), V (a x) * (F (a x) * ψ a) ^ 2) + ∑ x, …) - ∑ x, … ≤ κ k + δ
    linarith
  have i1 (k) := (integrable_finsetSum univ fun i _ => (hJ k).1 i).const_mul (c k)
  --> i1 : ∀ (k : Fin n), Integrable (fun x => c k * ∑ i, J k i x) volume
  have i2 := integrable_finsetSum univ fun k _ => i1 k
  --> i2 : Integrable (fun a => ∑ i, c i * ∑ i_1, J i i_1 a) volume
  have m : (molecule 216 108 L').energy ψ - (molecule 216 108 L).energy ψ ≤ ∫ x, (S + nuclearRepulsion L' - nuclearRepulsion L) * ψ x^2 + ∑ k, c k * ∑ i, J k i x := by
    rw [en, en, ← integral_sub (by fun_prop) (by fun_prop)]
    --> ⊢ ∫ (a : Config 216), (∑ i, gradSqOf i ψ a) / 2 + (coulomb L' a + nuclearRepulsion L') * ψ a ^ 2 - ((∑ i, gradSqOf i ψ a) / 2 + (coulomb L a + nuclearRepulsion L) * ψ a ^ 2) ≤ …
    refine integral_mono_ae (by fun_prop) (Integrable.add (by fun_prop) i2) ?_
    --> ⊢ (fun a => …) ≤ᵐ[volume] fun x => …
    filter_upwards [h] with x hx
    --> x : Config 216
    --> hx : coulomb L' x - coulomb L x ≤ S + ∑ k, c k * ∑ i, ((v k (x i) + own L i x) * f k (x i) ^ 2 - gradSq (f k) (x i) / 2)
    --> ⊢ (∑ i, gradSqOf i ψ x) / 2 + (coulomb L' x + nuclearRepulsion L') * ψ x ^ 2 - ((∑ i, gradSqOf i ψ x) / 2 + (coulomb L x + nuclearRepulsion L) * ψ x ^ 2) ≤ …
    have this (k i) : J k i x = ((v k (x i) + own L i x) * f k (x i)^2 - gradSq (f k) (x i)/2) * ψ x^2 := by simp only [J]; /-> ⊢ v k (x i) * (f k (x i) * ψ x) ^ 2 + own L i x * (f k (x i) * ψ x) ^ 2 - gradSq (f k) (x i) / 2 * ψ x ^ 2 = … -/ ring
    simp only [this, ← sum_mul, ← mul_assoc]
    --> ⊢ … ≤ … + (∑ i, c i * ∑ i_1, ((v i (x i_1) + own L i_1 x) * f i (x i_1) ^ 2 - gradSq (f i) (x i_1) / 2)) * ψ x ^ 2
    linarith [mul_le_mul_of_nonneg_right hx (sq_nonneg (ψ x))]
  rw [integral_add (by fun_prop) i2, integral_const_mul, hn, integral_finsetSum _ fun k _ => i1 k] at m
  --> m : … ≤ … * 1 + ∑ i, ∫ (a : Config 216), c i * ∑ i_1, J i i_1 a ∂volume
  have : ∑ k, ∫ x, c k * ∑ i, J k i x ≤ ∑ k, c k * (κ k + δ) := sum_le_sum fun k _ => by
    --> k : Fin n;  x✝ : k ∈ univ  ⊢ ∫ (x : Config 216), c k * ∑ i, J k i x ≤ c k * (κ k + δ)
    rw [integral_const_mul, integral_finsetSum _ fun i _ => (hJ k).1 i]
    --> ⊢ c k * ∑ i, ∫ (a : Config 216), J k i a ∂volume ≤ c k * (κ k + δ)
    exact mul_le_mul_of_nonneg_left (hJ k).2 (hc k)
  simp only [mul_add, sum_add_distrib, ← sum_mul] at this
  --> this : ∑ k, ∫ (x : Config 216), c k * ∑ i, J k i x ≤ ∑ x, c x * κ x + (∑ i, c i) * δ
  linarith
end W
end
end

-- Module Pie
section
noncomputable section
namespace W
open QM Finset
def gs (b : ℝ) (c y : Space) := Real.exp (-(b/2) * ‖y-c‖^2)
lemma gs2 (b c y) : gs b c y^2 = Real.exp (-b * ‖y-c‖^2) := by rw [gs, sq, ← Real.exp_add]; congr 1; ring
lemma dn (c : Space) : ContDiff ℝ (⊤ : ℕ∞) fun y : Space => ‖y-c‖^2 := (contDiff_id.sub contDiff_const).norm_sq ℝ
lemma n3 (y : Space) : ‖y‖^2 = y 0^2 + y 1^2 + y 2^2 := by simp [EuclideanSpace.norm_sq_eq, Fin.sum_univ_three]
lemma ggs (b c y) : gradSq (gs b c) y = b^2 * ‖y-c‖^2 * gs b c y^2 := by
  have this (k) : pd (unit k) (gs b c) y = gs b c y * (-(b/2) * (2 * (y k - c k))) := by
    unfold gs; rw [pd_exp (((dn c).differentiable (by simp) y).const_mul _), pd_const_mul, pd_norm_sq]
  simp only [gradSq, this, n3, Fin.sum_univ_three, PiLp.sub_apply]; ring
lemma nice {b} (hb : 0 < b) (c) : Nice (gs b c) := by
  refine ⟨by unfold gs; fun_prop (disch := positivity), (contDiff_const.mul (dn c)).exp, fun y => ?_, b, hb, fun y => ?_⟩
  --> y : Space  ⊢ gs b c y ^ 2 ≤ 1
  · rw [gs2, Real.exp_le_one_iff]; /-> ⊢ -b * ‖y - c‖ ^ 2 ≤ 0 -/ nlinarith [sq_nonneg ‖y-c‖]
  --> y : Space  ⊢ gradSq (gs b c) y ≤ b
  · rw [ggs, gs2, neg_mul, Real.exp_neg, mul_inv_le_iff₀ (Real.exp_pos _)]
    --> ⊢ b ^ 2 * ‖y - c‖ ^ 2 ≤ b * Real.exp (b * ‖y - c‖ ^ 2)
    nlinarith [Real.add_one_le_exp (b * ‖y-c‖^2)]
def Free (v : Space → ℝ) := Weight v ∧ ∀ u, Test u → ∫ y, v y * u y^2 ≤ (∫ y, gradSq u y)/2
lemma kin {ι : Type} {f v} (hf : Nice f) (hv : Weight v) (t : Finset ι) (w : ι → ℝ) (φ : ι → Space → ℝ) (hφ : ∀ a, Trial (φ a)) (hw : ∀ a ∈ t, 0 ≤ w a)
    (h : ∀ u, Test u → ∫ y, v y * u y^2 ≤ (∫ y, gradSq u y)/2 + ∑ a ∈ t, w a * (∫ y, φ a y * u y)^2) :
    Kin f v (∑ a ∈ t, w a * (2 * ∫ y, (φ a y * f y)^2)) := by
  classical
  intro ψ ht hp hn
  --> ψ : Config 216 → ℝ;  ht : Test ψ;  hp : Pauli 108 ψ;  hn : ∫ (x : Config 216), ψ x ^ 2 = 1
  --> ⊢ ∑ i, ∫ (x : Config 216), v (x i) * (f (x i) * ψ x) ^ 2 ≤ ∑ i, (∫ (x : Config 216), gradSqOf i (fun x => f (x i) * ψ x) x) / 2 + ∑ a ∈ t, …
  have wv : Weight fun y => -v y := by fun_prop
  have a := sum_le_sum (s := univ) fun i _ => lift₁ (tmul hf.sm ht i) i (e := 0) (t := t) (f := φ) (M := fun a b => if a = b then w a else 0) wv (fun a _ => by have := hφ a; fun_prop) (fun u hu => by
    --> i : Fin 216;  x✝ : i ∈ univ;  u : Space → ℝ;  hu : Test u
    --> ⊢ 0 * ∫ (y : Space), u y ^ 2 ≤ form₁ (fun y => -v y) u u + ∑ a ∈ t, ∑ b ∈ t, (if a = b then w a else 0) * ((∫ (y : Space), φ a y * u y) * ∫ (y : Space), φ b y * u y)
    have := h u hu
    --> this : ∫ (y : Space), v y * u y ^ 2 ≤ (∫ (y : Space), gradSq u y) / 2 + ∑ a ∈ t, w a * (∫ (y : Space), φ a y * u y) ^ 2
    rw [form₁_self wv hu.trial]
    --> ⊢ 0 * ∫ (y : Space), u y ^ 2 ≤ ((∫ (x : Space), gradSq u x) / 2 + ∫ (x : Space), -v x * u x ^ 2) + …
    simp [integral_neg, ← sq]; /-> ⊢ 0 ≤ ((∫ (x : Space), gradSq u x) / 2 + -∫ (a : Space), v a * u a ^ 2) + ∑ x ∈ t, w x * (∫ (y : Space), φ x y * u y) ^ 2 -/ linarith)
  --> a : ∑ i, 0 * ∫ (x : Config 216), (f (x i) * ψ x) ^ 2 ≤ ∑ i, (((∫ (x : Config 216), gradSqOf i (fun x => f (x i) * ψ x) x) / 2 + ∫ (x : Config 216), -v (x i) * (f (x i) * ψ x) ^ 2) + ∑ a ∈ t, ∑ b ∈ t, (if a = b then w a else 0) * rdm₁ (fun x => f (x i) * ψ x) i (φ a) (φ b))
  simp [integral_neg, sum_add_distrib] at a
  --> a : 0 ≤ (∑ x, (∫ (x_1 : Config 216), gradSqOf x (fun x_2 => f (x_2 x) * ψ x_2) x_1) / 2 + -∑ x, ∫ (a : Config 216), v (a x) * (f (a x) * ψ a) ^ 2) + ∑ x, ∑ x_1 ∈ t, w x_1 * rdm₁ (fun x_2 => f (x_2 x) * ψ x_2) x (φ x_1) (φ x_1)
  rw [sum_comm] at a
  --> a : 0 ≤ … + ∑ y ∈ t, ∑ x, w y * rdm₁ (fun x_1 => f (x_1 x) * ψ x_1) x (φ y) (φ y)
  have : ∑ a ∈ t, ∑ i, w a * rdm₁ (fun x => f (x i) * ψ x) i (φ a) (φ a) ≤ ∑ a ∈ t, w a * (2 * ∫ y, (φ a y * f y)^2) := sum_le_sum fun a ha => by
    --> a : ι;  ha : a ∈ t
    --> ⊢ ∑ i, w a * rdm₁ (fun x => f (x i) * ψ x) i (φ a) (φ a) ≤ w a * (2 * ∫ (y : Space), (φ a y * f y) ^ 2)
    rw [← mul_sum]; refine mul_le_mul_of_nonneg_left ?_ (hw a ha)
    --> ⊢ ∑ i, rdm₁ (fun x => f (x i) * ψ x) i (φ a) (φ a) ≤ 2 * ∫ (y : Space), (φ a y * f y) ^ 2
    have r (s) := neg_le_neg (spinRdm₁_le s hp ht.rapid ((hφ a).rapid.mul_slow hf.te.slow))
    --> r : ∀ (s : ℕ), -((∫ (y : Space), (φ a y * f y) ^ 2) * ∫ (x : Config 216), ψ x ^ 2) ≤ -spinRdm₁ 108 ψ s (fun x => φ a x * f x) fun x => φ a x * f x
    simp only [spinRdm₁, ← sum_neg_distrib] at r
    --> r : ∀ (s : ℕ), … ≤ ∑ x with spin 108 x = s, -rdm₁ ψ x (fun x => φ a x * f x) fun x => φ a x * f x
    have := add_spins (r 0) (r 1)
    --> this : -((∫ (y : Space), (φ a y * f y) ^ 2) * ∫ (x : Config 216), ψ x ^ 2) + -((∫ (y : Space), (φ a y * f y) ^ 2) * ∫ (x : Config 216), ψ x ^ 2) ≤ ∑ i, -rdm₁ ψ i (fun x => φ a x * f x) fun x => φ a x * f x
    simp only [sum_neg_distrib, hn, rdm₁, mul_assoc, Function.update_self] at this ⊢
    --> this : -((∫ (y : Space), (φ a y * f y) ^ 2) * 1) + -((∫ (y : Space), (φ a y * f y) ^ 2) * 1) ≤ -∑ x, ∫ (x_1 : Config 216), φ a (x_1 x) * (f (x_1 x) * (ψ x_1 * ∫ (y : Space), φ a y * (f y * ψ (Function.update x_1 x y))))
    --> ⊢ ∑ i, ∫ (x : Config 216), φ a (x i) * (f (x i) * (ψ x * ∫ (y : Space), φ a y * (f y * ψ (Function.update x i y)))) ≤ …
    linarith
  linarith
lemma Free.toKin {f v} (h : Free v) (hf : Nice f) : Kin f v 0 := by
  simpa using kin (ι := Empty) hf h.1 ∅ 0 0 (fun a => a.elim) (by simp) (by simpa using h.2)
lemma hyd (o : ℝ) (c : Space) : Free fun y => o * (1/‖y-c‖) - o^2/2 := by
  refine ⟨by fun_prop, fun u hu => ?_⟩
  --> u : Space → ℝ;  hu : Test u
  --> ⊢ ∫ (y : Space), (fun y => o * (1 / ‖y - c‖) - o ^ 2 / 2) y * u y ^ 2 ≤ (∫ (y : Space), gradSq u y) / 2
  simp only [sub_mul, mul_assoc]
  --> ⊢ ∫ (y : Space), o * (1 / ‖y - c‖ * u y ^ 2) - o ^ 2 / 2 * u y ^ 2 ≤ (∫ (y : Space), gradSq u y) / 2
  simp (disch := fun_prop) only [integral_sub, integral_const_mul]
  --> ⊢ (o * ∫ (a : Space), 1 / ‖a - c‖ * u a ^ 2) - o ^ 2 / 2 * ∫ (a : Space), u a ^ 2 ≤ (∫ (y : Space), gradSq u y) / 2
  linarith [coulomb_le hu c o]
lemma mode {o b : ℝ} (ho : 0 < o) (hb : 0 < b) (c x : ℝ) {n : ℕ} (hn : n < 2) :
    oscillatorMode o c n x * Real.exp (-(b/2) * (x-c)^2) = (√(√(o/(o+b))) * √(o/(o+b))^n) * oscillatorMode (o+b) c n x := by
  have : Real.exp (-((o+b)/2) * (x-c)^2) = Real.exp (-(o/2) * (x-c)^2) * Real.exp (-(b/2) * (x-c)^2) := by rw [← Real.exp_add]; congr 1; /-> ⊢ -((o + b) / 2) * (x - c) ^ 2 = -(o / 2) * (x - c) ^ 2 + -(b / 2) * (x - c) ^ 2 -/ ring
  simp only [oscillatorMode, this]
  --> ⊢ √(√(o / Real.pi) / ↑n.factorial) * (Polynomial.aeval (√(2 * o) * (x - c))) (Polynomial.hermite n) * Real.exp (-(o / 2) * (x - c) ^ 2) * Real.exp (-(b / 2) * (x - c) ^ 2) = … * (√(√((o + b) / Real.pi) / ↑n.factorial) * (Polynomial.aeval (√(2 * (o + b)) * (x - c))) (Polynomial.hermite n) * (Real.exp (-(o / 2) * (x - c) ^ 2) * Real.exp (-(b / 2) * (x - c) ^ 2)))
  have p := add_pos ho hb
  --> p : 0 < o + b
  interval_cases n <;> simp [Real.sqrt_div ho.le, Real.sqrt_div p.le] <;> field_simp
lemma ovl {o b : ℝ} (ho : 0 < o) (hb : 0 < b) (c) {m} (hm : ∀ k, m k < 2) :
    ∫ y, (oscillatorState (fun _ => o) c m y * gs b c y)^2 = ∏ k, (√(o/(o+b)) * (o/(o+b))^m k) := by
  have this (y) : oscillatorState (fun _ => o) c m y * gs b c y = (∏ k, (√(√(o/(o+b))) * √(o/(o+b))^m k)) * oscillatorState (fun _ => o+b) c m y := by
    simp only [gs, EuclideanSpace.norm_sq_eq, mul_sum, Real.exp_sum, oscillatorState, ← prod_mul_distrib, Real.norm_eq_abs, sq_abs]
    --> ⊢ ∏ x, oscillatorMode o (c.ofLp x) (m x) (y.ofLp x) * Real.exp (-(b / 2) * (y - c).ofLp x ^ 2) = ∏ x, √√(o / (o + b)) * √(o / (o + b)) ^ m x * oscillatorMode (o + b) (c.ofLp x) (m x) (y.ofLp x)
    exact prod_congr rfl fun k _ => mode ho hb _ _ (hm k)
  --> this : ∀ (y : Space), oscillatorState (fun x => o) c m y * gs b c y = (∏ k, √√(o / (o + b)) * √(o / (o + b)) ^ m k) * oscillatorState (fun x => o + b) c m y
  have i := integral_oscillatorState_mul (fun _ => add_pos ho hb) c m m
  --> i : ∫ (x : Space), oscillatorState (fun x => o + b) c m x * oscillatorState (fun x => o + b) c m x = if m = m then 1 else 0
  simp only [← sq, if_true] at i
  --> i : ∫ (x : Space), oscillatorState (fun x => o + b) c m x ^ 2 = 1
  simp only [this, mul_pow, integral_const_mul, i, mul_one, ← prod_pow, Real.sq_sqrt (Real.sqrt_nonneg _)]
  --> ⊢ ∏ x, √(o / (o + b)) * (√(o / (o + b)) ^ m x) ^ 2 = ∏ k, √(o / (o + b)) * (o / (o + b)) ^ m k
  refine prod_congr rfl fun k _ => ?_
  --> k : Fin 3;  x✝ : k ∈ univ
  --> ⊢ √(o / (o + b)) * (√(o / (o + b)) ^ m k) ^ 2 = √(o / (o + b)) * (o / (o + b)) ^ m k
  rw [pow_right_comm, Real.sq_sqrt (by positivity)]
lemma osc {o b : ℝ} (ho : 0 < o) (hb : 0 < b) (c) {n : ℕ} (hn : n = 1 ∨ n = 2) :
    Kin (gs b c) (fun y => o * (n+3/2) - o^2/2 * ‖y-c‖^2) (2*o*√(o/(o+b))^3*(n+3*((n:ℝ)-1)*(o/(o+b)))) := by
  convert kin (v := fun y => o * (n+3/2) - o^2/2 * ‖y-c‖^2) (nice hb c) (by fun_prop) (shellsBelow n) (fun m => o * (n - m 0 - m 1 - m 2)) _ (trial_oscillatorState (fun _ => ho) c) (fun m hm => by
    --> m : Fin 3 → ℕ;  hm : m ∈ shellsBelow n  ⊢ 0 ≤ o * (↑n - ↑(m 0) - ↑(m 1) - ↑(m 2))
    have := (mem_filter.1 hm).2
    --> this : ∑ k, m k < n
    rw [Fin.sum_univ_three] at this; rify at this; nlinarith) (fun u hu => by
    --> u : Space → ℝ;  hu : Test u
    --> ⊢ ∫ (y : Space), (o * (↑n + 3 / 2) - o ^ 2 / 2 * ‖y - c‖ ^ 2) * u y ^ 2 ≤ (∫ (y : Space), gradSq u y) / 2 + ∑ a ∈ shellsBelow n, o * (↑n - ↑(a 0) - ↑(a 1) - ↑(a 2)) * (∫ (y : Space), oscillatorState (fun x => o) c a y * u y) ^ 2
    have := oscillator_shells ho c n hu.trial
    --> this : (o * (↑n + 3 / 2) * ∫ (x : Space), u x ^ 2) - ∑ m ∈ shellsBelow n, o * (↑n - ↑(m 0) - ↑(m 1) - ↑(m 2)) * (∫ (x : Space), oscillatorState (fun x => o) c m x * u x) ^ 2 ≤ form₁ (fun x => o ^ 2 / 2 * ‖x - c‖ ^ 2) u u
    rw [form₁_self (by fun_prop) hu.trial] at this
    --> this : … ≤ (∫ (x : Space), gradSq u x) / 2 + ∫ (x : Space), o ^ 2 / 2 * ‖x - c‖ ^ 2 * u x ^ 2
    simp only [sub_mul (o * _)]
    --> ⊢ ∫ (y : Space), o * (↑n + 3 / 2) * u y ^ 2 - o ^ 2 / 2 * ‖y - c‖ ^ 2 * u y ^ 2 ≤ …
    rw [integral_sub (by fun_prop) (by fun_prop), integral_const_mul]; linarith) using 1
  --> ⊢ 2 * o * √(o / (o + b)) ^ 3 * (↑n + 3 * (↑n - 1) * (o / (o + b))) = ∑ a ∈ shellsBelow n, o * (↑n - ↑(a 0) - ↑(a 1) - ↑(a 2)) * (2 * ∫ (y : Space), (oscillatorState (fun x => o) c a y * gs b c y) ^ 2)
  rw [sum_shellsBelow]
  --> ⊢ … = ∑ i ∈ range n, ∑ j ∈ range (n - i), ∑ k ∈ range (n - i - j), o * (↑n - ↑(![i, j, k] 0) - ↑(![i, j, k] 1) - ↑(![i, j, k] 2)) * (2 * ∫ (y : Space), (oscillatorState (fun x => o) c ![i, j, k] y * gs b c y) ^ 2)
  rcases hn with rfl | rfl <;> simp only [sum_range_succ, Nat.reduceSub, sum_range_zero] <;> simp (disch := decide) only [ovl ho hb] <;> generalize o/(o+b) = h <;> simp [Fin.prod_univ_three, -mul_eq_mul_left_iff] <;> ring

def qq (Z r : ℝ) := if r < 0.6 then Z/r - (Z*r*50/9 + Z^2/2*(1-r^2*25/9)^2) else 0
def fg (Z r : ℝ) := Z * max (1-r^2*25/9) 0
def fg' (Z r : ℝ) := (Set.Iio 0.6).indicator (fun r => -(Z*r*50/9)) r
lemma fg1 {Z r : ℝ} (h0 : 0 < r) (h : r < 0.6) : fg Z r = Z * (1-r^2*25/9) := by rw [fg, max_eq_left (by nlinarith)]
lemma fg0 {Z r : ℝ} (h : 0.6 ≤ r) : fg Z r = 0 := by rw [fg, max_eq_right (by nlinarith), mul_zero]
def qb (n : ℕ) (Z : ℕ → ℝ) (R : ℕ → Space) (y : Space) := ∑ a ∈ range n, (fg' (Z a) ‖y-R a‖ + 2 * (fg (Z a) ‖y-R a‖/‖y-R a‖) - fg (Z a) ‖y-R a‖^2)/2
lemma qbe {n Z R y} (h : ∀ a, 0 < ‖y - R a‖) : qb n Z R y = ∑ a ∈ range n, qq (Z a) ‖y-R a‖ := by
  refine sum_congr rfl fun a _ => ?_
  --> a : ℕ;  x✝ : a ∈ range n
  --> ⊢ (fg' (Z a) ‖y - R a‖ + 2 * (fg (Z a) ‖y - R a‖ / ‖y - R a‖) - fg (Z a) ‖y - R a‖ ^ 2) / 2 = qq (Z a) ‖y - R a‖
  have := h a
  --> this : 0 < ‖y - R a‖
  generalize ‖y-R a‖ = r at *
  --> r : ℝ;  this : 0 < r  ⊢ (fg' (Z a) r + 2 * (fg (Z a) r / r) - fg (Z a) r ^ 2) / 2 = qq (Z a) r
  simp only [qq, fg', Set.indicator_apply, Set.mem_Iio]; split_ifs with h
  --> h : r < 0.6
  --> ⊢ (-(Z a * r * 50 / 9) + 2 * (fg (Z a) r / r) - fg (Z a) r ^ 2) / 2 = Z a / r - (Z a * r * 50 / 9 + Z a ^ 2 / 2 * (1 - r ^ 2 * 25 / 9) ^ 2)
  · rw [fg1 this h]; field_simp; /-> ⊢ Z a * (9 * (-(r ^ 2 * 50) + 2 * (9 - r ^ 2 * 25)) - Z a * r * (9 - r ^ 2 * 25) ^ 2) = Z a * (9 ^ 2 * 2 - r * (r * 50 * 9 * 2 + Z a * (9 - r ^ 2 * 25) ^ 2)) -/ ring
  --> h : ¬r < 0.6  ⊢ (0 + 2 * (fg (Z a) r / r) - fg (Z a) r ^ 2) / 2 = 0
  · simp [fg0 (not_lt.1 h)]
lemma aen (R : ℕ → Space) : ∀ᵐ y : Space, ∀ a, 0 < ‖y - R a‖ := ae_all_iff.2 fun a => (volume.ae_ne (R a)).mono fun _ h => norm_sub_pos_iff.2 h
lemma bar (n Z R) (hd : ∀ a < n, ∀ b < a, 1.2 < ‖R a - R b‖) : Free (qb n Z R) := by
  have s1 (a) : Slow fun y : Space => fg (Z a) ‖y-R a‖ := by unfold fg; /-> ⊢ Slow fun y => Z a * max (1 - ‖y - R a‖ ^ 2 * 25 / 9) 0 -/ fun_prop
  have s2 (a) : Slow fun y : Space => fg' (Z a) ‖y-R a‖ :=
    Slow.comp_real (p := fg' (Z a)) (Slow.indicator (by fun_prop) measurableSet_Iio) (by fun_prop)
  have ww {A B : Space → ℝ} (h : Slow A) (h' : Slow B) (c : Space) : Weight (fun y => A y/‖y-c‖) ∧ Weight B ∧ Weight fun y => (B y + 2*(A y/‖y-c‖) - A y^2)/2 := ⟨by fun_prop, by fun_prop, by fun_prop⟩
  have w (a) := ww (s1 a) (s2 a) (R a)
  --> w : ∀ (a : ℕ), (Weight fun y => fg (Z a) ‖y - R a‖ / ‖y - R a‖) ∧ (Weight fun y => fg' (Z a) ‖y - R a‖) ∧ Weight fun y => (fg' (Z a) ‖y - R a‖ + 2 * (fg (Z a) ‖y - R a‖ / ‖y - R a‖) - fg (Z a) ‖y - R a‖ ^ 2) / 2
  have wq : Weight (qb n Z R) := Weight.sum _ fun a _ => (w a).2.2
  have wd (a k) := WeakDeriv.radial (g := fg (Z a)) (g' := fg' (Z a)) (R a) (Set.countable_singleton 0.6) (by unfold fg; fun_prop) (fun r r0 h => by
    --> a : ℕ;  k : Fin 3;  r : ℝ;  r0 : r > 0;  h : r ∉ {0.6}  ⊢ HasDerivAt (fg (Z a)) (fg' (Z a) r) r
    rcases lt_or_gt_of_ne (show r ≠ 0.6 from h) with h | h
    --> h : r < 0.6
    · refine ((((((hasDerivAt_pow 2 r).mul_const 25).div_const 9).const_sub 1).const_mul (Z a)).congr_deriv (by simp [fg', h]; ring)).congr_of_eventuallyEq ?_
      --> ⊢ fg (Z a) =ᶠ[nhds r] fun y => Z a * (1 - y ^ 2 * 25 / 9)
      filter_upwards [Ioo_mem_nhds r0 h] with x hx using fg1 hx.1 hx.2
    --> h : 0.6 < r
    · refine ((hasDerivAt_const r (0:ℝ)).congr_deriv (by simp [fg', h.le])).congr_of_eventuallyEq ?_
      --> ⊢ fg (Z a) =ᶠ[nhds r] fun x => 0
      filter_upwards [lt_mem_nhds h] with x hx using fg0 hx.le) (w a).1 (w a).2.1 k
  --> wd : ∀ (a : ℕ) (k : Fin 3), WeakDeriv (unit k) (fun x => fg (Z a) ‖x - R a‖ / ‖x - R a‖ * (x - R a).ofLp k) fun x => fg (Z a) ‖x - R a‖ / ‖x - R a‖ + (fg' (Z a) ‖x - R a‖ - fg (Z a) ‖x - R a‖ / ‖x - R a‖) * ((x - R a).ofLp k / ‖x - R a‖) ^ 2
  refine ⟨wq, fun u hu => ?_⟩
  --> u : Space → ℝ;  hu : Test u  ⊢ ∫ (y : Space), qb n Z R y * u y ^ 2 ≤ (∫ (y : Space), gradSq u y) / 2
  have := barta (w := fun _ _ => 1) (V := fun y => 2 * qb n Z R y) hu (fun k => WeakDeriv.sum (range n) fun a _ => wd a k) (fun _ => by fun_prop) (by fun_prop) (by
    --> ⊢ ∀ᵐ (x : Space), (∀ (k : Fin 3), 0 ≤ 1 ∧ (1 = 0 → ∑ a ∈ range n, fg (Z a) ‖x - R a‖ / ‖x - R a‖ * (x - R a).ofLp k = 0)) ∧ 2 * qb n Z R x ≤ ∑ k, (∑ a ∈ range n, (fg (Z a) ‖x - R a‖ / ‖x - R a‖ + (fg' (Z a) ‖x - R a‖ - fg (Z a) ‖x - R a‖ / ‖x - R a‖) * ((x - R a).ofLp k / ‖x - R a‖) ^ 2) - (∑ a ∈ range n, fg (Z a) ‖x - R a‖ / ‖x - R a‖ * (x - R a).ofLp k) ^ 2 / 1)
    filter_upwards [aen R] with y hy
    --> y : Space;  hy : ∀ (a : ℕ), 0 < ‖y - R a‖
    --> ⊢ (∀ (k : Fin 3), 0 ≤ 1 ∧ (1 = 0 → ∑ a ∈ range n, fg (Z a) ‖y - R a‖ / ‖y - R a‖ * (y - R a).ofLp k = 0)) ∧ 2 * qb n Z R y ≤ ∑ k, (∑ a ∈ range n, (fg (Z a) ‖y - R a‖ / ‖y - R a‖ + (fg' (Z a) ‖y - R a‖ - fg (Z a) ‖y - R a‖ / ‖y - R a‖) * ((y - R a).ofLp k / ‖y - R a‖) ^ 2) - (∑ a ∈ range n, fg (Z a) ‖y - R a‖ / ‖y - R a‖ * (y - R a).ofLp k) ^ 2 / 1)
    refine ⟨by simp, le_of_eq ?_⟩
    --> ⊢ 2 * qb n Z R y = …
    have this (k) : (∑ a ∈ range n, fg (Z a) ‖y-R a‖/‖y-R a‖ * (y-R a) k)^2 = ∑ a ∈ range n, (fg (Z a) ‖y-R a‖ * ((y-R a) k/‖y-R a‖))^2 := by
      rw [sq, sum_mul_sum]; refine sum_congr rfl fun a ha => ?_
      --> a : ℕ;  ha : a ∈ range n
      --> ⊢ ∑ j ∈ range n, … * (fg (Z j) ‖y - R j‖ / ‖y - R j‖ * (y - R j).ofLp k) = …
      rw [sum_eq_single_of_mem a ha]; /-> ⊢ … * (fg (Z a) ‖y - R a‖ / ‖y - R a‖ * (y - R a).ofLp k) = … -/ ring
      --> ⊢ ∀ b ∈ range n, b ≠ a → … * (fg (Z b) ‖y - R b‖ / ‖y - R b‖ * (y - R b).ofLp k) = 0
      intro b hb ne
      --> b : ℕ;  hb : b ∈ range n;  ne : b ≠ a
      have : 1.2 < ‖R a - R b‖ := by
        rcases lt_or_gt_of_ne ne with h | h
        --> h : b < a
        exacts [hd a (mem_range.1 ha) b h, norm_sub_rev (R b) _ ▸ hd b (mem_range.1 hb) a h]
      have t := dist_triangle_left (R a) (R b) y
      --> t : dist (R a) (R b) ≤ dist y (R a) + dist y (R b)
      simp only [dist_eq_norm] at t
      --> t : ‖R a - R b‖ ≤ ‖y - R a‖ + ‖y - R b‖
      rcases le_total 0.6 ‖y-R a‖ with h | h
      --> h : 0.6 ≤ ‖y - R a‖
      · simp [fg0 h]
      --> h : ‖y - R a‖ ≤ 0.6
      · simp [fg0 (show 0.6 ≤ ‖y-R b‖ by linarith)]
    simp only [this, div_one, ← sum_sub_distrib]
    --> ⊢ 2 * qb n Z R y = ∑ x, ∑ x_1 ∈ range n, (fg (Z x_1) ‖y - R x_1‖ / ‖y - R x_1‖ + (fg' (Z x_1) ‖y - R x_1‖ - fg (Z x_1) ‖y - R x_1‖ / ‖y - R x_1‖) * ((y - R x_1).ofLp x / ‖y - R x_1‖) ^ 2 - (fg (Z x_1) ‖y - R x_1‖ * ((y - R x_1).ofLp x / ‖y - R x_1‖)) ^ 2)
    rw [sum_comm, qb, mul_sum]; refine sum_congr rfl fun a _ => ?_
    --> a : ℕ;  x✝ : a ∈ range n
    --> ⊢ 2 * ((fg' (Z a) ‖y - R a‖ + 2 * (fg (Z a) ‖y - R a‖ / ‖y - R a‖) - fg (Z a) ‖y - R a‖ ^ 2) / 2) = ∑ x, (fg (Z a) ‖y - R a‖ / ‖y - R a‖ + (fg' (Z a) ‖y - R a‖ - fg (Z a) ‖y - R a‖ / ‖y - R a‖) * ((y - R a).ofLp x / ‖y - R a‖) ^ 2 - (fg (Z a) ‖y - R a‖ * ((y - R a).ofLp x / ‖y - R a‖)) ^ 2)
    have e : ((y-R a) 0^2 + (y-R a) 1^2 + (y-R a) 2^2)/‖y-R a‖^2 = 1 := by rw [← n3, div_self (pow_pos (hy a) 2).ne']
    rw [Fin.sum_univ_three]
    linear_combination (fg (Z a) ‖y-R a‖^2 + fg (Z a) ‖y-R a‖/‖y-R a‖ - fg' (Z a) ‖y-R a‖) * e)
  --> this : ∫ (x : Space), 2 * qb n Z R x * u x ^ 2 ≤ ∫ (x : Space), ∑ k, 1 * pd (unit k) u x ^ 2
  simp only [mul_assoc, integral_const_mul, one_mul] at this
  --> this : 2 * ∫ (a : Space), qb n Z R a * u a ^ 2 ≤ ∫ (x : Space), ∑ x_1, pd (unit x_1) u x ^ 2
  unfold gradSq; /-> ⊢ ∫ (y : Space), qb n Z R y * u y ^ 2 ≤ (∫ (y : Space), ∑ k, pd (unit k) u y ^ 2) / 2 -/ linarith

lemma ons {N} (x : Config N) (hx : ∀ i j, i ≠ j → x i ≠ x j) {al : ℝ} (ha : 0 ≤ al) (g : Space → ℝ) (hg : ∀ y, 0 ≤ g y) (s : Finset ℕ) (q : ℕ → ℝ) (p : ℕ → Space) :
    ∑ i, (2 * √(g (x i)) * ∑ a ∈ s, q a * softCoulomb al ‖x i - p a‖ - g (x i) * softCoulomb al 0) ≤
    ∑ a ∈ s, ∑ b ∈ s, q a * softCoulomb al ‖p a - p b‖ * q b + ∑ i, g (x i) * ∑ j, 1/‖x i - x j‖ := by
  have K : PosKernel fun a b : Space × ℝ => softCoulomb al ‖a.1-b.1‖ * (a.2*b.2) := ((posKernel_softCoulomb ha).comp Prod.fst).mul (posKernel_rank_one Prod.snd)
  have o := K.onsager (fun i => (x i, √(g (x i)))) s q fun a => (p a, 1)
  simp only [mul_one, sub_self, norm_zero, Real.mul_self_sqrt (hg _), ← mul_assoc (q _), ← sum_mul] at o
  --> o : ∑ x_1, ((∑ i ∈ s, q i * softCoulomb al ‖x x_1 - p i‖) * √(g (x x_1)) - softCoulomb al 0 * g (x x_1) / 2) - (∑ x ∈ s, ∑ x_1 ∈ s, q x * softCoulomb al ‖p x - p x_1‖ * q x_1) / 2 ≤ ∑ x_1, ∑ x_2 < x_1, softCoulomb al ‖x x_1 - x x_2‖ * (√(g (x x_1)) * √(g (x x_2)))
  have e := Kernel.sum_pairs (fun i j => g (x i) * (1/‖x i-x j‖) + g (x j) * (1/‖x j-x i‖)) fun _ _ => add_comm _ _
  --> e : ∑ i, ∑ j, (g (x i) * (1 / ‖x i - x j‖) + g (x j) * (1 / ‖x j - x i‖)) = 2 * ∑ i, ∑ j < i, (g (x i) * (1 / ‖x i - x j‖) + g (x j) * (1 / ‖x j - x i‖)) + ∑ i, (g (x i) * (1 / ‖x i - x i‖) + g (x i) * (1 / ‖x i - x i‖))
  conv_lhs at e => simp only [sum_add_distrib]; rhs; rw [sum_comm]
  --> e : ∑ x_1, ∑ x_2, g (x x_1) * (1 / ‖x x_1 - x x_2‖) + ∑ y, ∑ x_1, g (x y) * (1 / ‖x y - x x_1‖) = …
  have l : 2 * ∑ i, ∑ j ∈ Iio i, softCoulomb al ‖x i-x j‖ * (√(g (x i)) * √(g (x j))) ≤ ∑ i, ∑ j ∈ Iio i, (g (x i) * (1/‖x i-x j‖) + g (x j) * (1/‖x j-x i‖)) := by
    simp only [mul_sum]; refine sum_le_sum fun i _ => sum_le_sum fun j hj => ?_
    --> i : Fin N;  x✝ : i ∈ univ;  j : Fin N;  hj : j ∈ Iio i
    --> ⊢ 2 * (softCoulomb al ‖x i - x j‖ * (√(g (x i)) * √(g (x j)))) ≤ g (x i) * (1 / ‖x i - x j‖) + g (x j) * (1 / ‖x j - x i‖)
    have r := norm_sub_pos_iff.2 (hx i j (mem_Iio.1 hj).ne')
    --> r : 0 < ‖x i - x j‖
    grw [softCoulomb_le al r]
    --> ⊢ 2 * (1 / ‖x i - x j‖ * (√(g (x i)) * √(g (x j)))) ≤ g (x i) * (1 / ‖x i - x j‖) + g (x j) * (1 / ‖x j - x i‖)
    have := two_mul_le_add_sq √(g (x i)) √(g (x j))
    --> this : 2 * √(g (x i)) * √(g (x j)) ≤ √(g (x i)) ^ 2 + √(g (x j)) ^ 2
    simp only [Real.sq_sqrt (hg _)] at this
    --> this : 2 * √(g (x i)) * √(g (x j)) ≤ g (x i) + g (x j)
    rw [norm_sub_rev (x j)]; /-> ⊢ 2 * (1 / ‖x i - x j‖ * (√(g (x i)) * √(g (x j)))) ≤ g (x i) * (1 / ‖x i - x j‖) + g (x j) * (1 / ‖x i - x j‖) -/ nlinarith [one_div_pos.2 r]
  simp only [← mul_sum, sub_self, norm_zero, div_zero, mul_zero, add_zero, sum_const_zero] at e
  --> e : ∑ x_1, g (x x_1) * ∑ i, 1 / ‖x x_1 - x i‖ + ∑ x_1, g (x x_1) * ∑ i, 1 / ‖x x_1 - x i‖ = …
  have this (a b c : ℝ) : 2*a*b-c = 2*(b*a-c/2) := by ring
  simp only [this, mul_comm (g _) (softCoulomb al 0)]; rw [← mul_sum]; /-> ⊢ 2 * ∑ i, ((∑ a ∈ s, q a * softCoulomb al ‖x i - p a‖) * √(g (x i)) - softCoulomb al 0 * g (x i) / 2) ≤ … -/ linarith
end W
end
end

-- Module Cel
def Cel.Facts : Prop :=
  (∀ «s» : ℕ, «s» < (2 : ℕ) → (∀ «k» : ℕ, «k» < (Numerics.«nk» «s») → (((0 : ℝ) < (Numerics.«pc» «s» «k»)) ∧ (((0.001 : ℝ) < (Numerics.«pb» «s» «k»)) ∧ (((0 : ℝ) < (Numerics.«po» «s» «k»)) ∧ (((|(Numerics.«pz» «s» «k»)|) < (100 : ℝ)) ∧ (((Numerics.«pc» «s» «k») < (1 : ℝ)) ∧ … (the rest restates the numerics in Lean)
section

end

-- Module Geo
section
noncomputable section
namespace W
open QM Finset Numerics
lemma nv (a b c x y z : ℝ) : ‖(!₂[a,b,c] - !₂[x,y,z] : Space)‖ = √((a-x)^2+(b-y)^2+(c-z)^2) := by
  simp [EuclideanSpace.norm_eq, Fin.sum_univ_three]
lemma lip {a b : Space} {h} (H : ‖a-b‖ ≤ h) (c : Space) : ‖b-c‖-h ≤ ‖a-c‖ ∧ ‖a-c‖ ≤ ‖b-c‖+h := by
  have := abs_le.1 (abs_dist_sub_le a b c)
  simp only [dist_eq_norm] at this; constructor <;> linarith
lemma dsn (z p c) : 0 ≤ ds z p c := Real.sqrt_nonneg _
def Sq (P : ℝ → ℝ → Prop) (z p w : ℝ) := ∀ Z R, |Z-z| ≤ w → |R-p| ≤ w → P Z R
lemma half {Z z w : ℝ} (h : |Z-z| ≤ w) : |Z-(z-w/2)| ≤ w/2 ∨ |Z-(z+w/2)| ≤ w/2 := by
  simp only [abs_le] at *
  rcases le_total Z z with a | a <;> [left;right] <;> constructor <;> linarith
lemma quad {P z p w} (a : Sq P (z-w/2) (p-w/2) (w/2)) (b : Sq P (z-w/2) (p+w/2) (w/2)) (c : Sq P (z+w/2) (p-w/2) (w/2)) (d : Sq P (z+w/2) (p+w/2) (w/2)) : Sq P z p w := by
  intro Z R h k
  --> Z R : ℝ;  h : |Z - z| ≤ w;  k : |R - p| ≤ w  ⊢ P Z R
  rcases half h with h | h <;> rcases half k with k | k
  --> h : |Z - (z - w / 2)| ≤ w / 2;  k : |R - (p - w / 2)| ≤ w / 2
  exacts [a _ _ h k, b _ _ h k, c _ _ h k, d _ _ h k]
lemma diagl {a b w : ℝ} (h : |a| ≤ w) (k : |b| ≤ w) : √(a^2+b^2) ≤ 1.4143*w := by
  rw [abs_le] at h k
  --> h : -w ≤ a ∧ a ≤ w;  k : -w ≤ b ∧ b ≤ w
  exact Real.sqrt_le_iff.2 ⟨by linarith, by linarith [sq_le_sq' h.1 h.2, sq_le_sq' k.1 k.2, sq_nonneg w]⟩
lemma one {p : Prop} {_ : Decidable p} (h : (if p then 1 else 0 : ℕ) = 1) : p := by by_contra n; simp [n] at h
def G (s : ℕ) (z p : ℝ) (k : ℕ) := GG s k (ds z p (pz s k))
def gg (s z p) := ∑ k ∈ range (nk s), G s z p k
def Ph (s z p) := ∑ a ∈ range (nq s), qc s a * softCoulomb (al s) (ds z p (qz s a))
def FF (s : ℕ) (U t z p : ℝ) := 0 < ds z p 0 → 0 ≤ ∑ k ∈ range (nk s), G s z p k * (cT s k - t) ∧
  0 ≤ ∑ k ∈ range (nk s), G s z p k * (cA s k - cB s k * ds z p (pz s k)^2) - gg s z p * (U + a0 s) + 2 * √(gg s z p) * Ph s z p
    + (∑ k ∈ range (nk s), G s z p k * (cY s k - 1) - 1)/ds z p 0 + 1/(ds z p (oz s) + 0.000000001) + mu s
lemma fine1ok (F : Cel.Facts) {s} (hs : s < 2) {U t z p h Z R} (H : fine1 s U t z p h = 1) (hh : √((Z-z)^2+(R-p)^2) ≤ h) : FF s U t Z R := by
  have D (c) : ds z p c - h ≤ ds Z R c ∧ ds Z R c ≤ ds z p c + h := by
    simpa [nv, ds] using lip (a := !₂[Z,R,0]) (b := !₂[z,p,0]) (h := h) (by simpa [nv] using hh) !₂[c,0,0]
  intro r0
  --> r0 : 0 < ds Z R 0
  --> ⊢ 0 ≤ ∑ k ∈ range (nk s), G s Z R k * (cT s k - t) ∧ 0 ≤ ∑ k ∈ range (nk s), G s Z R k * (cA s k - cB s k * ds Z R (pz s k) ^ 2) - gg s Z R * (U + a0 s) + 2 * √(gg s Z R) * Ph s Z R + (∑ k ∈ range (nk s), G s Z R k * (cY s k - 1) - 1) / ds Z R 0 + 1 / (ds Z R (oz s) + 1e-9) + mu s
  unfold fine1 at H
  extract_lets d lo hi m fl fh la sg r at H
  --> d lo hi : ℕ → ℝ;  m : ℕ → ℝ → ℝ;  fl fh la sg r : ℝ
  --> H : (if (0 < sg ∨ 1e-9 < r - h) ∧ 0 ≤ ∑ k ∈ range (nk s), m k (cT s k - t) ∧ 0 < ∑ k ∈ range (nk s), m k (cA s k - cB s k * (d k + h) ^ 2 + (la - U - a0 s)) + la * fl * fh + min (sg / (r + h)) (sg / max (r - h) 1e-9) + 1 / (ds z p (oz s) + h + 1e-9) + mu s then 1 else 0) = 1
  obtain ⟨H1, H2, H3⟩ := one H
  --> H1 : 0 < sg ∨ 1e-9 < r - h;  H2 : 0 ≤ ∑ k ∈ range (nk s), m k (cT s k - t)
  --> H3 : 0 < ∑ k ∈ range (nk s), m k (cA s k - cB s k * (d k + h) ^ 2 + (la - U - a0 s)) + la * fl * fh + min (sg / (r + h)) (sg / max (r - h) 1e-9) + 1 / (ds z p (oz s) + h + 1e-9) + mu s
  clear H
  have P (k) (hk : k ∈ range (nk s)) := F.1 s hs k (mem_range.1 hk)
  --> P : ∀ k ∈ range (nk s), 0 < pc s k ∧ 1e-3 < pb s k ∧ 0 < po s k ∧ |pz s k| < 100 ∧ pc s k < 1 ∧ -10000 < cA s k ∧ cB s k < 100000
  have al0 := (F.2.2.1 s hs).1
  --> al0 : 0 < al s
  have an (k) (hk : k ∈ range (nk s)) {a b : ℝ} (h0 : 0 ≤ a) (h : a ≤ b) : GG s k b ≤ GG s k a :=
    mul_le_mul_of_nonneg_left (Real.exp_le_exp.2 (mul_le_mul_of_nonpos_left (by gcongr) (by linarith [(P k hk).2.1]))) (P k hk).1.le
  have l (k hk) : lo k ≤ G s Z R k := an k hk (dsn ..) (D _).2
  have u (k hk) : G s Z R k ≤ hi k := an k hk (le_max_right _ _) (max_le (D _).1 (dsn ..))
  have M {v w : ℕ → ℝ} (h : ∀ k, v k ≤ w k) : ∑ k ∈ range (nk s), m k (v k) ≤ ∑ k ∈ range (nk s), G s Z R k * w k := sum_le_sum fun k hk => by
    --> hh : √((Z - z) ^ 2 + (R - p) ^ 2) ≤ h✝
    --> D : ∀ (c : ℝ), ds z p c - h✝ ≤ ds Z R c ∧ ds Z R c ≤ ds z p c + h✝;  H1 : 0 < sg ∨ 1e-9 < r - h✝
    --> H3 : 0 < ∑ k ∈ range (nk s), m k (cA s k - cB s k * (d k + h✝) ^ 2 + (la - U - a0 s)) + la * fl * fh + min (sg / (r + h✝)) (sg / max (r - h✝) 1e-9) + 1 / (ds z p (oz s) + h✝ + 1e-9) + mu s
    --> v w : ℕ → ℝ;  h : ∀ (k : ℕ), v k ≤ w k;  k : ℕ;  hk : k ∈ range (nk s)  ⊢ m k (v k) ≤ G s Z R k * w k
    refine le_trans ?_ (mul_le_mul_of_nonneg_left (h k) (mul_pos (P k hk).1 (Real.exp_pos _)).le)
    --> ⊢ m k (v k) ≤ G s Z R k * v k
    rcases le_total 0 (v k) with a | a
    --> a : 0 ≤ v k
    exacts [min_le_of_left_le (mul_le_mul_of_nonneg_right (l k hk) a), min_le_of_right_le (mul_le_mul_of_nonpos_right (u k hk) a)]
  refine ⟨H2.trans (M fun _ => le_rfl), ?_⟩
  --> ⊢ 0 ≤ ∑ k ∈ range (nk s), G s Z R k * (cA s k - cB s k * ds Z R (pz s k) ^ 2) - gg s Z R * (U + a0 s) + 2 * √(gg s Z R) * Ph s Z R + (∑ k ∈ range (nk s), G s Z R k * (cY s k - 1) - 1) / ds Z R 0 + 1 / (ds Z R (oz s) + 1e-9) + mu s
  have g0 : 0 ≤ gg s Z R := sum_nonneg fun k hk => (mul_pos (P k hk).1 (Real.exp_pos _)).le
  have f1 : fl ≤ √(gg s Z R) := Real.sqrt_le_sqrt (sum_le_sum l)
  have f2 : √(gg s Z R) ≤ fh := le_add_of_le_of_nonneg (Real.sqrt_le_sqrt (sum_le_sum u)) (by norm_num)
  have f0 : 0 < fl+fh := by simp only [fl, fh]; /-> ⊢ 0 < √(∑ k ∈ range (nk s), lo k) + (√(∑ k ∈ range (nk s), hi k) + 1e-9) -/ positivity
  have er {a b : ℝ} (h0 : 0 ≤ a) (h : a ≤ b) : 0 ≤ erf (al s*b)/b ∧ erf (al s*b)/b ≤ softCoulomb (al s) a := by
    have nn (r) : 0 ≤ softCoulomb (al s) r := by apply softCoulomb_nonneg; /-> ⊢ 0 ≤ al s -/ exact al0.le
    by_cases hb : b = 0
    --> hb : b = 0
    · simp [hb, nn]
    --> hb : ¬b = 0
    have : softCoulomb (al s) b = erf (al s*b)/b := by apply softCoulomb_eq_erf; /-> ⊢ b ≠ 0 -/ exact hb
    rw [← this]
    --> ⊢ 0 ≤ softCoulomb (al s) b ∧ softCoulomb (al s) b ≤ softCoulomb (al s) a
    refine ⟨nn _, mul_le_mul_of_nonneg_left (intervalIntegral.integral_mono al0.le (Continuous.intervalIntegrable (by fun_prop) _ _) (Continuous.intervalIntegrable (by fun_prop) _ _) fun x => ?_) (by positivity)⟩
    --> x : ℝ  ⊢ Real.exp (-x ^ 2 * b ^ 2) ≤ Real.exp (-x ^ 2 * a ^ 2)
    exact Real.exp_le_exp.2 (mul_le_mul_of_nonpos_left (by gcongr) (neg_nonpos.2 (sq_nonneg x)))
  have q0 (a) (ha : a ∈ range (nq s)) := (F.2.1 s hs a (mem_range.1 ha)).le
  --> q0 : ∀ a ∈ range (nq s), 0 ≤ qc s a
  have p0 : 0 ≤ phi s z p h := sum_nonneg fun a ha => mul_nonneg (q0 a ha) (er (dsn ..) (D _).2).1
  have p1 : phi s z p h ≤ Ph s Z R := sum_le_sum fun a ha => mul_le_mul_of_nonneg_left (er (dsn ..) (D _).2).2 (q0 a ha)
  have l0 : 0 ≤ la := div_nonneg (by linarith only [p0]) f0.le
  have l1 : la * (fl+fh) = 2 * phi s z p h := div_mul_cancel₀ _ f0.ne'
  have A : gg s Z R * la + la*fl*fh ≤ 2 * √(gg s Z R) * Ph s Z R := by
    linear_combination mul_nonneg l0 (mul_nonneg (sub_nonneg.2 f1) (sub_nonneg.2 f2)) + √(gg s Z R) * l1 + 2 * √(gg s Z R) * p1 - la * Real.sq_sqrt g0
  have B := M (v := fun k => cA s k - cB s k * (d k+h)^2 + (la-U-a0 s)) (w := fun k => cA s k - cB s k * ds Z R (pz s k)^2 + (la-U-a0 s)) fun k => by
    --> k : ℕ
    --> ⊢ cA s k - cB s k * (d k + h) ^ 2 + (la - U - a0 s) ≤ cA s k - cB s k * ds Z R (pz s k) ^ 2 + (la - U - a0 s)
    have : 0 ≤ cB s k := by unfold cB; /-> ⊢ 0 ≤ pb s k ^ 2 / 2 + if ty s k = 0 then 0 else if ty s k < 3 then po s k ^ 2 / 2 else 0 -/ split_ifs <;> positivity
    gcongr; /-> ⊢ 0 ≤ ds Z R (pz s k) -/ exacts [dsn .., (D _).2]
  --> B : ∑ k ∈ range (nk s), m k (cA s k - cB s k * (d k + h) ^ 2 + (la - U - a0 s)) ≤ ∑ k ∈ range (nk s), G s Z R k * (cA s k - cB s k * ds Z R (pz s k) ^ 2 + (la - U - a0 s))
  simp only [mul_add, sum_add_distrib, ← sum_mul] at B
  --> B : … ≤ ∑ x ∈ range (nk s), G s Z R x * (cA s x - cB s x * ds Z R (pz s x) ^ 2) + (∑ i ∈ range (nk s), G s Z R i) * (la - U - a0 s)
  have C : min (sg/(r+h)) (sg/max (r-h) 0.000000001) ≤ (∑ k ∈ range (nk s), G s Z R k * (cY s k - 1) - 1)/ds Z R 0 := by
    refine le_trans (b := sg/ds Z R 0) ?_ (div_le_div_of_nonneg_right (sub_le_sub_right (M fun _ => le_rfl) _) r0.le)
    --> ⊢ min (sg / (r + h)) (sg / max (r - h) 1e-9) ≤ sg / ds Z R 0
    by_cases a : 0 < sg
    --> a : 0 < sg
    · exact min_le_of_left_le (div_le_div_of_nonneg_left a.le r0 (D 0).2)
    --> a : ¬0 < sg
    have b := H1.resolve_left a
    --> b : 1e-9 < r - h
    apply min_le_of_right_le
    --> ⊢ sg / max (r - h) 1e-9 ≤ sg / ds Z R 0
    rw [max_eq_left b.le, ← neg_le_neg_iff, ← neg_div, ← neg_div]
    --> ⊢ -sg / ds Z R 0 ≤ -sg / (r - h)
    exact div_le_div_of_nonneg_left (neg_nonneg.2 (not_lt.1 a)) (by linarith only [b]) (D 0).1
  have E : 1/(ds z p (oz s)+h+0.000000001) ≤ 1/(ds Z R (oz s)+0.000000001) := one_div_le_one_div_of_le (by linarith only [dsn Z R (oz s)]) (by linarith only [(D (oz s)).2])
  unfold gg at A ⊢
  --> A : (∑ k ∈ range (nk s), G s Z R k) * la + la * fl * fh ≤ 2 * √(∑ k ∈ range (nk s), G s Z R k) * Ph s Z R
  --> ⊢ 0 ≤ … - (∑ k ∈ range (nk s), G s Z R k) * (U + a0 s) + 2 * √(∑ k ∈ range (nk s), G s Z R k) * Ph s Z R + … + 1 / (ds Z R (oz s) + 1e-9) + mu s
  linarith only [A, B, C, E, H3]
lemma fineok (F : Cel.Facts) {s} (hs : s < 2) {U t n z p w} (H : fine s U t n z p w = 1) : Sq (FF s U t) z p w := by
  induction n generalizing z p w with
  --> H : fine s U t 0 z p w = 1
  | zero => rw [fine, if_pos rfl] at H; /-> H : 0 = 1 -/ cases H
  | succ n ih =>
    --> ih : ∀ {z p w : ℝ}, fine s U t n z p w = 1 → Sq (FF s U t) z p w;  H : fine s U t (n + 1) z p w = 1
    rw [fine, if_neg n.succ_ne_zero] at H
    --> H : (if fine1 s U t z p (1.4143 * w) = 1 ∨ fine s U t (n + 1 - 1) (z - w / 2) (p - w / 2) (w / 2) = 1 ∧ fine s U t (n + 1 - 1) (z - w / 2) (p + w / 2) (w / 2) = 1 ∧ fine s U t (n + 1 - 1) (z + w / 2) (p - w / 2) (w / 2) = 1 ∧ fine s U t (n + 1 - 1) (z + w / 2) (p + w / 2) (w / 2) = 1 then 1 else 0) = 1
    rcases one H with h | ⟨a,b,c,d⟩
    --> h : fine1 s U t z p (1.4143 * w) = 1
    exacts [fun Z R a b => fine1ok F hs h (diagl a b), quad (ih a) (ih b) (ih c) (ih d)]
lemma nbok {Z P t l u r τ : ℝ} (Z0 : 0 ≤ Z) (P0 : 0 ≤ P) (r0 : 0 < r) (h : l ≤ r ∧ r ≤ u) (t0 : t ≤ τ) (t1 : τ ≤ 1) (H : nb Z P t l u < 1000) : Z/r - τ * qq P r ≤ nb Z P t l u := by
  obtain ⟨h1, h2⟩ := h
  --> h1 : l ≤ r;  h2 : r ≤ u
  unfold nb at *
  --> H : (if 0.6 < l then Z / l else if Z ≤ t * P ∨ 1e-3 < l then max (Z / 0.6) (max (Z - t * P) 0 / max l 1e-3 + (P * min u 0.6 * 50 / 9 + P ^ 2 / 2 * (1 - max l 0 ^ 2 * 25 / 9) ^ 2)) else 1000) < 1000
  --> ⊢ Z / r - τ * qq P r ≤ if 0.6 < l then Z / l else if Z ≤ t * P ∨ 1e-3 < l then max (Z / 0.6) (max (Z - t * P) 0 / max l 1e-3 + (P * min u 0.6 * 50 / 9 + P ^ 2 / 2 * (1 - max l 0 ^ 2 * 25 / 9) ^ 2)) else 1000
  split_ifs at H ⊢ with a b
  --> a : 0.6 < l;  H : Z / l < 1000  ⊢ Z / r - τ * qq P r ≤ Z / l
  · rw [qq, if_neg (by linarith), mul_zero, sub_zero]; /-> ⊢ Z / r ≤ Z / l -/ gcongr
  --> a : ¬0.6 < l;  b : Z ≤ t * P ∨ 1e-3 < l
  --> H : max (Z / 0.6) (max (Z - t * P) 0 / max l 1e-3 + (P * min u 0.6 * 50 / 9 + P ^ 2 / 2 * (1 - max l 0 ^ 2 * 25 / 9) ^ 2)) < 1000
  --> ⊢ Z / r - τ * qq P r ≤ …
  · clear H; unfold qq; split_ifs with c
    --> c : r < 0.6  ⊢ Z / r - τ * (P / r - (P * r * 50 / 9 + P ^ 2 / 2 * (1 - r ^ 2 * 25 / 9) ^ 2)) ≤ …
    · apply le_max_of_le_right
      --> ⊢ … ≤ max (Z - t * P) 0 / max l 1e-3 + …
      have A : (Z-τ*P)/r ≤ max (Z-t*P) 0/max l 0.001 := by
        rcases b with b | b
        --> b : Z ≤ t * P
        · exact (div_nonpos_of_nonpos_of_nonneg (by nlinarith) r0.le).trans (by positivity)
        --> b : 1e-3 < l
        · exact div_le_div₀ (le_max_right _ _) (le_max_of_le_left (by nlinarith)) (by positivity) (max_le h1 (by linarith))
      have B : τ * (P*r*50/9 + P^2/2*(1-r^2*25/9)^2) ≤ P*min u 0.6*50/9 + P^2/2*(1-max l 0^2*25/9)^2 := by
        refine (mul_le_of_le_one_left (by positivity) t1).trans ?_
        --> ⊢ P * r * 50 / 9 + … ≤ …
        have := le_min h2 c.le
        --> this : r ≤ min u 0.6
        have := max_le h1 r0.le
        --> this : max l 0 ≤ r
        have : 0 ≤ 1-r^2*25/9 := by nlinarith only [r0, c]
        gcongr
      linear_combination A + B
    --> c : ¬r < 0.6  ⊢ Z / r - τ * 0 ≤ …
    · apply le_max_of_le_left; rw [mul_zero, sub_zero]; gcongr; /-> ⊢ 0.6 ≤ r -/ linarith
  --> a : ¬0.6 < l;  b : ¬(Z ≤ t * P ∨ 1e-3 < l);  H : 1000 < 1000  ⊢ Z / r - τ * qq P r ≤ 1000
  · linarith
def YY (s t a : ℕ) : Space := !₂[Y s t a 0, Y s t a 1, Y s t a 2]
def Nu (s : ℕ) (U t : ℝ) (y : Space) := (∀ a, 0 < ‖y - YY s s a‖) → ∀ τ, t ≤ τ → τ ≤ 1 → ∑ a ∈ range 57, (Zn a/‖y - YY s s a‖ - τ * qq (ZP a) ‖y - YY s s a‖) ≤ U
lemma ringok (F : Cel.Facts) {s U t z x y h} {v : Space} (H : ring1 s t z x y h < min U 1000) (hh : ‖v - !₂[z,x,y]‖ ≤ h) : Nu s U t v := by
  intro r0 τ t0 t1
  --> r0 : ∀ (a : ℕ), 0 < ‖v - YY s s a‖;  τ : ℝ;  t0 : t ≤ τ;  t1 : τ ≤ 1
  --> ⊢ ∑ a ∈ range 57, (Zn a / ‖v - YY s s a‖ - τ * qq (ZP a) ‖v - YY s s a‖) ≤ U
  simp only [ring1, ← nv, lt_min_iff] at H
  --> H : ∑ x_1 ∈ range 57, max (nb (Zn x_1) (ZP x_1) t (‖!₂[z, x, y] - !₂[Y s s x_1 0, Y s s x_1 1, Y s s x_1 2]‖ - h) (‖!₂[z, x, y] - !₂[Y s s x_1 0, Y s s x_1 1, Y s s x_1 2]‖ + h)) 0 < U ∧ ∑ x_1 ∈ range 57, max (nb (Zn x_1) (ZP x_1) t (‖!₂[z, x, y] - !₂[Y s s x_1 0, Y s s x_1 1, Y s s x_1 2]‖ - h) (‖!₂[z, x, y] - !₂[Y s s x_1 0, Y s s x_1 1, Y s s x_1 2]‖ + h)) 0 < 1000
  refine (sum_le_sum fun a ha => ?_).trans H.1.le
  --> a : ℕ;  ha : a ∈ range 57
  --> ⊢ Zn a / ‖v - YY s s a‖ - τ * qq (ZP a) ‖v - YY s s a‖ ≤ max (nb (Zn a) (ZP a) t (‖!₂[z, x, y] - !₂[Y s s a 0, Y s s a 1, Y s s a 2]‖ - h) (‖!₂[z, x, y] - !₂[Y s s a 0, Y s s a 1, Y s s a 2]‖ + h)) 0
  have P := F.2.2.2.1 a (mem_range.1 ha)
  --> P : 0 ≤ Zf a ∧ 0 ≤ Zn a ∧ Zn a ≤ 8 ∧ 0 ≤ ZP a
  have b := lt_of_le_of_lt (single_le_sum (fun _ _ => by exact le_max_right _ _) ha) H.2
  --> b : max (nb (Zn a) (ZP a) t (‖!₂[z, x, y] - !₂[Y s s a 0, Y s s a 1, Y s s a 2]‖ - h) (‖!₂[z, x, y] - !₂[Y s s a 0, Y s s a 1, Y s s a 2]‖ + h)) 0 < 1000
  exact le_max_of_le_left (nbok P.2.1 P.2.2.2 (r0 a) (lip hh _) t0 t1 (max_lt_iff.1 b).1)
def cyl (z p a : ℝ) : Space := !₂[z, p*Real.cos a, p*Real.sin a]
lemma arcok (F : Cel.Facts) {s U t z p h n a w Z R A} (H : arc s U t z p h n a w = 1) (hh : √((Z-z)^2+(R-p)^2) ≤ h) (ha : |A-a| ≤ w) : Nu s U t (cyl Z R A) := by
  induction n generalizing a w with
  --> H : arc s U t z p h 0 a w = 1
  | zero => rw [arc, if_pos rfl] at H; cases H
  | succ n ih =>
    --> ih : ∀ {a w : ℝ}, arc s U t z p h n a w = 1 → |A - a| ≤ w → Nu s U t (cyl Z R A)
    --> H : arc s U t z p h (n + 1) a w = 1
    rw [arc, if_neg n.succ_ne_zero] at H
    --> H : (if ring1 s t z (p * Real.cos a) (p * Real.sin a) (h + |p| * w) < min U 1000 ∨ h < 6 * p * w ∧ arc s U t z p h (n + 1 - 1) (a - w / 2) (w / 2) = 1 ∧ arc s U t z p h (n + 1 - 1) (a + w / 2) (w / 2) = 1 then 1 else 0) = 1
    rcases one H with k | ⟨-,b,c⟩
    swap; /-> b : arc s U t z p h (n + 1 - 1) (a - w / 2) (w / 2) = 1;  c : arc s U t z p h (n + 1 - 1) (a + w / 2) (w / 2) = 1 -/ exact (half ha).elim (ih b) (ih c)
    --> k : ring1 s t z (p * Real.cos a) (p * Real.sin a) (h + |p| * w) < min U 1000
    refine ringok F k ((norm_sub_le_norm_sub_add_norm_sub _ (cyl z p A) _).trans (add_le_add ?_ ?_)) <;> simp only [cyl, nv]
    --> ⊢ √((Z - z) ^ 2 + (R * Real.cos A - p * Real.cos A) ^ 2 + (R * Real.sin A - p * Real.sin A) ^ 2) ≤ h
    · refine (Real.sqrt_le_sqrt (le_of_eq ?_)).trans hh
      --> ⊢ … + … = (Z - z) ^ 2 + (R - p) ^ 2
      linear_combination (R-p)^2 * Real.sin_sq_add_cos_sq A
    --> ⊢ √((z - z) ^ 2 + (p * Real.cos A - p * Real.cos a) ^ 2 + (p * Real.sin A - p * Real.sin a) ^ 2) ≤ |p| * w
    · refine le_trans ?_ (mul_le_mul_of_nonneg_left ha (abs_nonneg p))
      --> ⊢ √((z - z) ^ 2 + (p * Real.cos A - p * Real.cos a) ^ 2 + (p * Real.sin A - p * Real.sin a) ^ 2) ≤ |p| * |A - a|
      rw [← abs_mul, ← Real.sqrt_sq_eq_abs]; apply Real.sqrt_le_sqrt
      --> ⊢ … + … ≤ (p * (A - a)) ^ 2
      have := Real.one_sub_sq_div_two_le_cos (x := A-a)
      --> this : 1 - (A - a) ^ 2 / 2 ≤ Real.cos (A - a)
      rw [Real.cos_sub] at this
      --> this : 1 - (A - a) ^ 2 / 2 ≤ Real.cos A * Real.cos a + Real.sin A * Real.sin a
      linear_combination p^2 * Real.sin_sq_add_cos_sq A + p^2 * Real.sin_sq_add_cos_sq a + 2*p^2*this
def OK (s : ℕ) (z p : ℝ) := ∃ U t, FF s U t z p ∧ ∀ A, |A| ≤ Real.pi → Nu s U t (cyl z p A)
lemma topok (F : Cel.Facts) {s} (hs : s < 2) {n z p w} (H : top s n z p w = 1) : Sq (OK s) z p w := by
  induction n generalizing z p w with
  --> H : top s 0 z p w = 1
  | zero => rw [top, if_pos rfl] at H; cases H
  | succ n ih =>
    --> ih : ∀ {z p w : ℝ}, top s n z p w = 1 → Sq (OK s) z p w;  H : top s (n + 1) z p w = 1
    rw [top, if_neg n.succ_ne_zero] at H
    rcases one H with ⟨-,h⟩ | ⟨a,b,c,d⟩
    --> h : both s (min (min (ua s (z - w) (p - w)) (ua s (z - w) (p + w))) (min (ua s (z + w) (p - w)) (ua s (z + w) (p + w)))) (max 0 (min (min (ta s (z - w) (p - w)) (ta s (z - w) (p + w))) (min (ta s (z + w) (p - w)) (ta s (z + w) (p + w))) - 1e-2)) z p w = 1
    · unfold both at h
      --> h : (if arc s … … z p (1.4143 * w) 20 0 Real.pi = 1 ∧ fine s (min (min (ua s (z - w) (p - w)) (ua s (z - w) (p + w))) (min (ua s (z + w) (p - w)) (ua s (z + w) (p + w)))) (max 0 (min (min (ta s (z - w) (p - w)) (ta s (z - w) (p + w))) (min (ta s (z + w) (p - w)) (ta s (z + w) (p + w))) - 1e-2)) 12 z p w = 1 then 1 else 0) = 1
      exact fun Z R a b => ⟨_, _, fineok F hs (one h).2 Z R a b, fun A hA => arcok F (one h).1 (diagl a b) (by simpa using hA)⟩
    --> a : top s (n + 1 - 1) (z - w / 2) (p - w / 2) (w / 2) = 1
    --> b : top s (n + 1 - 1) (z - w / 2) (p + w / 2) (w / 2) = 1
    --> c : top s (n + 1 - 1) (z + w / 2) (p - w / 2) (w / 2) = 1
    --> d : top s (n + 1 - 1) (z + w / 2) (p + w / 2) (w / 2) = 1
    exact quad (ih a) (ih b) (ih c) (ih d)
lemma cyd (z p A c) : ‖cyl z p A - !₂[c,0,0]‖ = ds z p c := by
  rw [cyl, nv, ds]; congr 1; /-> ⊢ (z - c) ^ 2 + (p * Real.cos A - 0) ^ 2 + (p * Real.sin A - 0) ^ 2 = (z - c) ^ 2 + p ^ 2 -/ linear_combination p^2 * Real.sin_sq_add_cos_sq A
lemma z3 : (!₂[0,0,0] : Space) = 0 := by ext k; fin_cases k <;> rfl
def XX (s a : ℕ) : Space := !₂[Xf s a 0, Xf s a 1, Xf s a 2]
def Rf (s : ℕ) : Space ≃ₗᵢ[ℝ] Space := (Submodule.span ℝ {(!₂[hv s 0, hv s 1, hv s 2] : Space)}).reflection
def loc (s : ℕ) (y : Space) := Rf s (y - XX s 51)
lemma locd (s x y) : ‖loc s x - loc s y‖ = ‖x-y‖ := by rw [loc, loc, ← map_sub, LinearIsometryEquiv.norm_map, sub_sub_sub_cancel_right]
lemma locY (s t a) : YY s t a = loc s (XX t a) := by
  rw [loc, Rf, Submodule.reflection_singleton_apply]
  --> ⊢ YY s t a = 2 • (inner ℝ !₂[hv s 0, hv s 1, hv s 2] (XX t a - XX s 51) / ↑‖!₂[hv s 0, hv s 1, hv s 2]‖ ^ 2) • !₂[hv s 0, hv s 1, hv s 2] - (XX t a - XX s 51)
  ext k; /-> k : Fin 3  ⊢ (YY s t a).ofLp k = (… - (XX t a - XX s 51)).ofLp k -/ fin_cases k <;> simp [YY, Y, XX, n3, sum_range_succ, PiLp.inner_apply, Fin.sum_univ_three] <;> ring
lemma xd (s a b) : ∑ k ∈ range 3, (Xf s a k - Xf s b k)^2 = ‖XX s a - XX s b‖^2 := by simp [n3, XX, sum_range_succ]
lemma far (F : Cel.Facts) {s} (hs : s < 2) {z p} (H : 1e12 ≤ ds z p 0) : OK s z p := by
  obtain ⟨al0, a1, m0, n0, -⟩ := F.2.2.1 s hs
  --> al0 : 0 < al s;  a1 : a0 s < 100;  m0 : 1e-4 < mu s;  n0 : nk s ≤ 12
  refine ⟨57, 0, fun r0 => ?_, fun A _ r0 τ _ _ => ?_⟩
  --> r0 : 0 < ds z p 0
  --> ⊢ 0 ≤ ∑ k ∈ range (nk s), G s z p k * (cT s k - 0) ∧ 0 ≤ ∑ k ∈ range (nk s), G s z p k * (cA s k - cB s k * ds z p (pz s k) ^ 2) - gg s z p * (57 + a0 s) + 2 * √(gg s z p) * Ph s z p + (∑ k ∈ range (nk s), G s z p k * (cY s k - 1) - 1) / ds z p 0 + 1 / (ds z p (oz s) + 1e-9) + mu s
  · have g0 (k) (hk : k ∈ range (nk s)) : 0 ≤ G s z p k := (mul_pos (F.1 s hs k (mem_range.1 hk)).1 (Real.exp_pos _)).le
    refine ⟨sum_nonneg fun k hk => mul_nonneg (g0 k hk) (by unfold cT; split_ifs <;> norm_num), ?_⟩
    --> ⊢ 0 ≤ ∑ k ∈ range (nk s), G s z p k * (cA s k - cB s k * ds z p (pz s k) ^ 2) - gg s z p * (57 + a0 s) + 2 * √(gg s z p) * Ph s z p + (∑ k ∈ range (nk s), G s z p k * (cY s k - 1) - 1) / ds z p 0 + 1 / (ds z p (oz s) + 1e-9) + mu s
    have r1 := one_div_le_one_div_of_le (by norm_num) H
    --> r1 : 1 / ds z p 0 ≤ 1 / 1e12
    have A : ∑ k ∈ range (nk s), (-1e-6 : ℝ) ≤ ∑ k ∈ range (nk s), (G s z p k * (cA s k - cB s k * ds z p (pz s k)^2) - G s z p k * (57+a0 s) + G s z p k * (cY s k-1)/ds z p 0) := sum_le_sum fun k hk => by
      --> k : ℕ;  hk : k ∈ range (nk s)
      --> ⊢ -1e-6 ≤ … - G s z p k * (57 + a0 s) + G s z p k * (cY s k - 1) / ds z p 0
      obtain ⟨c0, b0, o0, z0, c1, A0, B0⟩ := F.1 s hs k (mem_range.1 hk)
      --> c0 : 0 < pc s k;  b0 : 1e-3 < pb s k;  o0 : 0 < po s k;  z0 : |pz s k| < 100;  c1 : pc s k < 1
      --> A0 : -10000 < cA s k;  B0 : cB s k < 100000
      have d : 1e11 ≤ ds z p (pz s k) := by
        have := norm_sub_le_norm_sub_add_norm_sub (cyl z p 0) !₂[pz s k,0,0] !₂[0,0,0]
        --> this : ‖cyl z p 0 - !₂[0, 0, 0]‖ ≤ ‖cyl z p 0 - !₂[pz s k, 0, 0]‖ + ‖!₂[pz s k, 0, 0] - !₂[0, 0, 0]‖
        simp [cyd, nv, Real.sqrt_sq_eq_abs] at this; /-> this : ds z p 0 ≤ ds z p (pz s k) + |pz s k| -/ linarith
      have d2 : 1e22 ≤ ds z p (pz s k)^2 := by nlinarith only [d]
      have e : G s z p k * Real.exp (pb s k * ds z p (pz s k)^2) = pc s k := by simp [G, GG, mul_assoc, ← Real.exp_add]
      have g := g0 k hk
      --> g : 0 ≤ G s z p k
      generalize ds z p (pz s k)^2 = D at *
      --> D : ℝ;  d2 : 1e22 ≤ D;  e : G s z p k * Real.exp (pb s k * D) = pc s k
      --> ⊢ -1e-6 ≤ G s z p k * (cA s k - cB s k * D) - G s z p k * (57 + a0 s) + G s z p k * (cY s k - 1) / ds z p 0
      generalize G s z p k = γ at *
      --> γ : ℝ;  g : 0 ≤ γ;  e : γ * Real.exp (pb s k * D) = pc s k
      --> ⊢ -1e-6 ≤ γ * (cA s k - cB s k * D) - γ * (57 + a0 s) + γ * (cY s k - 1) / ds z p 0
      have D0 : 0 ≤ D := by linarith
      have x : 1e15*D ≤ Real.exp (pb s k*D) := by
        have := (Real.quadratic_le_exp_of_nonneg (x := 0.001*D) (by positivity)).trans (Real.exp_le_exp.2 (mul_le_mul_of_nonneg_right b0.le D0))
        --> this : 1 + 1e-3 * D + (1e-3 * D) ^ 2 / 2 ≤ Real.exp (pb s k * D)
        nlinarith only [this, d2]
      have y : 0 ≤ cY s k/ds z p 0 := by unfold cY; /-> ⊢ 0 ≤ (if ty s k = 0 then po s k else 0) / ds z p 0 -/ split_ifs <;> positivity
      have w : -1e6*D ≤ cA s k - cB s k*D - (57+a0 s) + (cY s k-1)/ds z p 0 := by rw [sub_div]; /-> ⊢ -1e6 * D ≤ cA s k - cB s k * D - (57 + a0 s) + (cY s k / ds z p 0 - 1 / ds z p 0) -/ linarith [mul_le_mul_of_nonneg_right B0.le D0]
      rw [mul_div_assoc]
      --> ⊢ -1e-6 ≤ γ * (cA s k - cB s k * D) - γ * (57 + a0 s) + γ * ((cY s k - 1) / ds z p 0)
      linarith [mul_le_mul_of_nonneg_left w g, mul_le_mul_of_nonneg_left x g]
    simp only [sum_add_distrib, sum_sub_distrib, ← sum_mul, ← sum_div, sum_const, card_range, nsmul_eq_mul] at A
    --> A : ↑(nk s) * -1e-6 ≤ ∑ x ∈ range (nk s), G s z p x * (cA s x - cB s x * ds z p (pz s x) ^ 2) - (∑ i ∈ range (nk s), G s z p i) * (57 + a0 s) + (∑ i ∈ range (nk s), G s z p i * (cY s i - 1)) / ds z p 0
    have p0 : 0 ≤ Ph s z p := sum_nonneg fun a ha => mul_nonneg (F.2.1 s hs a (mem_range.1 ha)).le (by apply softCoulomb_nonneg; /-> a : ℕ;  ha : a ∈ range (nq s)  ⊢ 0 ≤ al s -/ exact al0.le)
    have : 0 ≤ 2*√(gg s z p)*Ph s z p + 1/(ds z p (oz s)+0.000000001) := by unfold ds; /-> ⊢ 0 ≤ 2 * √(gg s z p) * Ph s z p + 1 / (√((z - oz s) ^ 2 + p ^ 2) + 1e-9) -/ positivity
    rify at n0
    --> n0 : ↑(nk s) ≤ 12
    unfold gg at *; rw [sub_div]; /-> this : 0 ≤ 2 * √(∑ k ∈ range (nk s), G s z p k) * Ph s z p + 1 / (ds z p (oz s) + 1e-9)  ⊢ 0 ≤ … - (∑ k ∈ range (nk s), G s z p k) * (57 + a0 s) + 2 * √(∑ k ∈ range (nk s), G s z p k) * Ph s z p + ((∑ k ∈ range (nk s), G s z p k * (cY s k - 1)) / ds z p 0 - 1 / ds z p 0) + 1 / (ds z p (oz s) + 1e-9) + mu s -/ linarith
  --> A : ℝ;  x✝² : |A| ≤ Real.pi;  r0 : ∀ (a : ℕ), 0 < ‖cyl z p A - YY s s a‖;  τ : ℝ;  x✝¹ : 0 ≤ τ
  --> x✝ : τ ≤ 1
  --> ⊢ ∑ a ∈ range 57, (Zn a / ‖cyl z p A - YY s s a‖ - τ * qq (ZP a) ‖cyl z p A - YY s s a‖) ≤ 57
  · refine (sum_le_sum (g := fun _ => 1) fun a ha => ?_).trans (by simp)
    --> a : ℕ;  ha : a ∈ range 57  ⊢ Zn a / ‖cyl z p A - YY s s a‖ - τ * qq (ZP a) ‖cyl z p A - YY s s a‖ ≤ 1
    have b := F.2.2.2.2.2.1 s hs a (mem_range.1 ha)
    --> b : ∑ k ∈ range 3, (Xf s a k - Xf s 51 k) ^ 2 < 10000
    have c := (F.2.2.2.1 a (mem_range.1 ha)).2.2.1
    --> c : Zn a ≤ 8
    rw [xd] at b
    --> b : ‖XX s a - XX s 51‖ ^ 2 < 10000
    have d : ‖YY s s a‖ < 100 := by rw [locY, loc, LinearIsometryEquiv.norm_map]; /-> ⊢ ‖XX s a - XX s 51‖ < 100 -/ nlinarith only [b]
    rw [← cyd z p A, z3, sub_zero] at H
    --> H : 1e12 ≤ ‖cyl z p A‖
    have := norm_sub_norm_le (cyl z p A) (YY s s a)
    --> this : ‖cyl z p A‖ - ‖YY s s a‖ ≤ ‖cyl z p A - YY s s a‖
    rw [qq, if_neg (by linarith), mul_zero, sub_zero, div_le_one (r0 a)]; /-> ⊢ Zn a ≤ ‖cyl z p A - YY s s a‖ -/ linarith
lemma allok (F : Cel.Facts) {s} (hs : s < 2) (y : Space) : ∃ z p A U t, y = cyl z p A ∧ FF s U t z p ∧ Nu s U t y := by
  have ok (z p : ℝ) (p0 : 0 ≤ p) : OK s z p := by
    rcases le_total 1e12 (ds z p 0) with h | h
    --> h : 1e12 ≤ ds z p 0
    · exact far F hs h
    --> h : ds z p 0 ≤ 1e12
    have h1 := abs_le.1 ((Real.abs_le_sqrt (x := z) (by nlinarith)).trans h)
    --> h1 : -1e12 ≤ z ∧ z ≤ 1e12
    have h2 := abs_le.1 ((Real.abs_le_sqrt (x := p) (by nlinarith)).trans h)
    --> h2 : -1e12 ≤ p ∧ p ≤ 1e12
    have T (j) (hj : j < 2) := topok F (by omega) ((F.2.2.2.2.2.2.1 (2*s+j) (by omega)).resolve_left (by omega))
    --> T : ∀ j < 2, Sq (OK ((2 * s + j) / 2)) ((2 * ↑((2 * s + j) % 2) - 1) * 1099511627776 + 0.5) 1099511627776 1099511627776
    rcases le_total z 0.5 with a | a <;> [have t := T 0 (by decide); have t := T 1 (by decide)] <;>
    · norm_num [Nat.mul_add_div] at t
      apply t <;> rw [abs_le] <;> constructor <;> linarith
  let c : ℂ := ⟨y 1, y 2⟩
  obtain ⟨U, t, a, b⟩ := ok (y 0) ‖c‖ (norm_nonneg _)
  --> U t : ℝ;  a : FF s U t (y.ofLp 0) ‖c‖;  b : ∀ (A : ℝ), |A| ≤ Real.pi → Nu s U t (cyl (y.ofLp 0) ‖c‖ A)
  have e : y = cyl (y 0) ‖c‖ c.arg := by ext k; /-> k : Fin 3  ⊢ y.ofLp k = (cyl (y.ofLp 0) ‖c‖ c.arg).ofLp k -/ fin_cases k <;> simp [cyl, c]
  exact ⟨_, _, _, U, t, e, a, by rw [e]; /-> ⊢ Nu s U t (cyl (y.ofLp 0) ‖c‖ c.arg) -/ exact b _ c.abs_arg_le_pi⟩
end W
end
end

-- Module Fin
section
noncomputable section
namespace W
open QM Finset Numerics
def LL (s : ℕ) := nucleiOf 57 Zf (Xf s)
def ax (s : ℕ) (c : ℝ) : Space := (Rf s).symm !₂[c,0,0] + XX s 51
def ff (s k : ℕ) := gs (pb s k) (ax s (pz s k))
def vv (s k : ℕ) (y : Space) := cA s k - (cB s k - pb s k^2/2) * ‖y-ax s (pz s k)‖^2 + cY s k/‖y-XX s 51‖ + cT s k * qb 57 ZP (XX s) y
lemma piece (F : Cel.Facts) {s k} (hs : s < 2) (hk : k < nk s) : Nice (ff s k) ∧ Weight (vv s k) ∧ Kin (ff s k) (vv s k) (kap s k) := by
  obtain ⟨-, b, o, -⟩ := F.1 s hs k hk
  --> b : 1e-3 < pb s k;  o : 0 < po s k
  have b0 : 0 < pb s k := by linarith
  have n : Nice (ff s k) := nice b0 _
  have cg {v κ} (a : Kin (ff s k) v κ) (w : Weight v) (e : ∀ y, vv s k y = v y) (f : kap s k = κ) : Weight (vv s k) ∧ Kin (ff s k) (vv s k) (kap s k) := by rw [funext e, f]; /-> ⊢ Weight v ∧ Kin (ff s k) v κ -/ exact ⟨w, a⟩
  refine ⟨n, ?_⟩
  --> ⊢ Weight (vv s k) ∧ Kin (ff s k) (vv s k) (kap s k)
  by_cases h0 : ty s k = 0
  --> h0 : ty s k = 0
  · have h := hyd (po s k) (XX s 51)
    --> h : Free fun y => po s k * (1 / ‖y - XX s 51‖) - po s k ^ 2 / 2
    exact cg (h.toKin n) h.1 (fun y => by simp [vv, cA, cB, cY, cT, h0]; ring) (by simp [kap, h0])
  --> h0 : ¬ty s k = 0
  by_cases h3 : ty s k < 3
  --> h3 : ty s k < 3
  · exact cg (osc o b0 _ (n := ty s k) (by omega)) (by fun_prop) (fun y => by simp [vv, cA, cB, cY, cT, h0, h3]) (by simp only [kap, h0, h3, if_true, if_false])
  --> h3 : ¬ty s k < 3
  have h := bar 57 ZP (XX s) fun a ha b hb => by simpa only [xd, Real.sqrt_sq (norm_nonneg _)] using F.2.2.2.2.1 s hs a ha b hb
  --> h : Free (qb 57 ZP (XX s))
  exact cg (h.toKin n) h.1 (fun y => by simp [vv, cA, cB, cY, cT, h0, h3]) (by simp [kap, h0, h3])
lemma vs (s t y) : VV (LL t) y = ∑ a ∈ range 57, Zn a/‖y-XX s a‖ + 1/‖y-XX t 51‖ := by
  have this (a) : Zf a/‖y-XX t a‖ = Zn a/‖y-XX s a‖ + if a = 51 then 1/‖y-XX t 51‖ else 0 := by
    by_cases h : a = 51
    --> h : a = 51
    · simp [h, Zn, show Zf 51 = 1 from rfl]
    --> h : ¬a = 51
    have e (k) : Xf t a k = Xf s a k := by unfold Xf; rw [if_neg h, if_neg h]
    simp [h, Zn, XX, e]
  rw [VV, LL, sum_nucleiOf]
  --> ⊢ ∑ a ∈ range 57, (Zf a, !₂[Xf t a 0, Xf t a 1, Xf t a 2]).1 / ‖y - (Zf a, !₂[Xf t a 0, Xf t a 1, Xf t a 2]).2‖ = …
  refine (sum_congr rfl fun a _ => this a).trans ?_
  --> ⊢ ∑ a ∈ range 57, (Zn a / ‖y - XX s a‖ + if a = 51 then 1 / ‖y - XX t 51‖ else 0) = …
  simp [sum_add_distrib]
def g3 (s y) := ∑ k ∈ range (nk s), pc s k * ff s k y^2
def Q3 (s y) := ∑ k ∈ range (nk s), pc s k * (vv s k y * ff s k y^2 - gradSq (ff s k) y/2)
lemma point (F : Cel.Facts) {s} (hs : s < 2) {y} (hy : ∀ a, 0 < ‖y-XX s a‖) (hq : 0 < ‖y-XX (1-s) 51‖) :
    VV (LL s) y - VV (LL (1-s)) y ≤ Q3 s y - g3 s y * VV (LL s) y + mu s + (2*√(g3 s y) * ∑ a ∈ range (nq s), qc s a * softCoulomb (al s) ‖y-ax s (qz s a)‖ - g3 s y * softCoulomb (al s) 0) := by
  obtain ⟨z, p, A, U, t, e, f, n⟩ := allok F hs (loc s y)
  --> z p A U t : ℝ;  e : loc s y = cyl z p A;  f : FF s U t z p;  n : Nu s U t (loc s y)
  have d (c) : ‖y-ax s c‖ = ds z p c := by rw [← locd s, e, ← cyd z p A]; /-> ⊢ ‖cyl z p A - loc s (ax s c)‖ = ‖cyl z p A - !₂[c, 0, 0]‖ -/ simp [loc, ax]
  have d0 : ‖y-XX s 51‖ = ds z p 0 := by rw [← d, ax, z3]; /-> ⊢ ‖y - XX s 51‖ = ‖y - ((Rf s).symm 0 + XX s 51)‖ -/ simp
  obtain ⟨f1, f2⟩ := f (d0 ▸ hy 51)
  --> f1 : 0 ≤ ∑ k ∈ range (nk s), G s z p k * (cT s k - t)
  --> f2 : 0 ≤ ∑ k ∈ range (nk s), G s z p k * (cA s k - cB s k * ds z p (pz s k) ^ 2) - gg s z p * (U + a0 s) + 2 * √(gg s z p) * Ph s z p + (∑ k ∈ range (nk s), G s z p k * (cY s k - 1) - 1) / ds z p 0 + 1 / (ds z p (oz s) + 1e-9) + mu s
  simp only [Nu, locY, locd, sum_sub_distrib, ← mul_sum, ← qbe hy] at n
  --> n : (∀ (a : ℕ), 0 < ‖y - XX s a‖) → ∀ (τ : ℝ), t ≤ τ → τ ≤ 1 → ∑ x ∈ range 57, Zn x / ‖y - XX s x‖ - τ * qb 57 ZP (XX s) y ≤ U
  have eg : g3 s y = gg s z p := by simp only [g3, gg, G, GG, ff, gs2, d]
  have G0 (k) (hk : k ∈ range (nk s)) : 0 ≤ G s z p k := (mul_pos (F.1 s hs k (mem_range.1 hk)).1 (Real.exp_pos _)).le
  have g0 : 0 ≤ gg s z p := sum_nonneg G0
  have eq : Q3 s y = ∑ k ∈ range (nk s), G s z p k * (cA s k - cB s k * ds z p (pz s k)^2) + (∑ k ∈ range (nk s), G s z p k * (cY s k-1) + gg s z p)/ds z p 0 + (∑ k ∈ range (nk s), G s z p k * cT s k) * qb 57 ZP (XX s) y := by
    simp only [Q3, gg, sum_mul, sum_div, ← sum_add_distrib]
    --> ⊢ ∑ k ∈ range (nk s), pc s k * (vv s k y * ff s k y ^ 2 - gradSq (ff s k) y / 2) = ∑ x ∈ range (nk s), (G s z p x * (cA s x - cB s x * ds z p (pz s x) ^ 2) + (G s z p x * (cY s x - 1) + G s z p x) / ds z p 0 + G s z p x * cT s x * qb 57 ZP (XX s) y)
    refine sum_congr rfl fun k _ => ?_
    --> k : ℕ;  x✝ : k ∈ range (nk s)
    --> ⊢ … = G s z p k * (cA s k - cB s k * ds z p (pz s k) ^ 2) + (G s z p k * (cY s k - 1) + G s z p k) / ds z p 0 + G s z p k * cT s k * qb 57 ZP (XX s) y
    simp only [vv, ff, ggs, gs2, d, d0, G, GG]; ring
  have N : gg s z p * ∑ a ∈ range 57, Zn a/‖y-XX s a‖ - (∑ k ∈ range (nk s), G s z p k * cT s k) * qb 57 ZP (XX s) y ≤ gg s z p * U := by
    have u : ∑ k ∈ range (nk s), G s z p k * cT s k ≤ gg s z p := sum_le_sum fun k hk => mul_le_of_le_one_right (G0 k hk) (by unfold cT; /-> k : ℕ;  hk : k ∈ range (nk s)  ⊢ (if ty s k < 3 then 0 else 1) ≤ 1 -/ split_ifs <;> norm_num)
    simp only [mul_sub, sum_sub_distrib, ← sum_mul] at f1
    --> f1 : 0 ≤ ∑ x ∈ range (nk s), G s z p x * cT s x - (∑ i ∈ range (nk s), G s z p i) * t
    change 0 ≤ _ - gg s z p * t at f1
    --> f1 : 0 ≤ ∑ x ∈ range (nk s), G s z p x * cT s x - gg s z p * t
    generalize ∑ k ∈ range (nk s), G s z p k * cT s k = B at u f1 ⊢
    --> B : ℝ;  u : B ≤ gg s z p;  f1 : 0 ≤ B - gg s z p * t
    --> ⊢ gg s z p * ∑ a ∈ range 57, Zn a / ‖y - XX s a‖ - B * qb 57 ZP (XX s) y ≤ gg s z p * U
    generalize gg s z p = g at u f1 g0 ⊢
    --> g : ℝ;  u : B ≤ g;  f1 : 0 ≤ B - g * t;  g0 : 0 ≤ g
    --> ⊢ g * ∑ a ∈ range 57, Zn a / ‖y - XX s a‖ - B * qb 57 ZP (XX s) y ≤ g * U
    rcases g0.eq_or_lt with rfl | h
    --> u : B ≤ 0;  f1 : 0 ≤ B - 0 * t;  g0 : 0 ≤ 0
    --> ⊢ 0 * ∑ a ∈ range 57, Zn a / ‖y - XX s a‖ - B * qb 57 ZP (XX s) y ≤ 0 * U
    · simp [show B = 0 by linarith]
    --> h : 0 < g
    refine le_trans (le_of_eq ?_) (mul_le_mul_of_nonneg_left (n hy (B/g) ((le_div_iff₀ h).2 (by linarith)) ((div_le_one h).2 u)) g0)
    --> ⊢ … = g * (∑ x ∈ range 57, Zn x / ‖y - XX s x‖ - B / g * qb 57 ZP (XX s) y)
    field_simp
  have o : 1/(ds z p (oz s)+0.000000001) ≤ 1/‖y-XX (1-s) 51‖ := by
    apply one_div_le_one_div_of_le hq
    --> ⊢ ‖y - XX (1 - s) 51‖ ≤ ds z p (oz s) + 1e-9
    have := (lip (a := YY s (1-s) 51) (b := !₂[oz s,0,0]) (h := 0.000000001) (by simpa only [YY, nv, sub_zero] using (F.2.2.1 s hs).2.2.2.2.le) (loc s y)).2
    --> this : ‖YY s (1 - s) 51 - loc s y‖ ≤ ‖!₂[oz s, 0, 0] - loc s y‖ + 1e-9
    rwa [locY, locd, norm_sub_rev _ y, norm_sub_rev _ (loc s y), e, cyd] at this
  have ea : softCoulomb (al s) 0 = a0 s := softCoulomb_eq_boys _ _
  simp only [vs s, eq, eg, d, d0, ea]
  unfold Ph at f2
  --> f2 : 0 ≤ … + 2 * √(gg s z p) * ∑ a ∈ range (nq s), qc s a * softCoulomb (al s) (ds z p (qz s a)) + … + 1 / (ds z p (oz s) + 1e-9) + mu s
  --> ⊢ (long)
  linear_combination f2 + N + o
lemma side (F : Cel.Facts) {s} (hs : s < 2) : (molecule 216 108 (LL (1-s))).groundEnergy - (molecule 216 108 (LL s)).groundEnergy ≤ tot s := by
  have P (k : Fin (nk s)) := piece F hs k.2
  --> P : ∀ (k : Fin (nk s)), Nice (ff s ↑k) ∧ Weight (vv s ↑k) ∧ Kin (ff s ↑k) (vv s ↑k) (kap s ↑k)
  refine (master (fun y => ?_) (fun k : Fin (nk s) => ff s k) (fun k => vv s k) (fun k => pc s k) (fun k => kap s k) (SS s + 216*mu s) (fun k => (P k).1) (fun k => (P k).2.1) (fun k => (P k).2.2) (fun k => (F.1 s hs k k.2).1.le) ?_).trans_eq ?_
  --> y : Space  ⊢ 0 ≤ VV (LL s) y
  · rw [VV, LL, sum_nucleiOf]; /-> ⊢ 0 ≤ ∑ a ∈ range 57, (Zf a, !₂[Xf s a 0, Xf s a 1, Xf s a 2]).1 / ‖y - (Zf a, !₂[Xf s a 0, Xf s a 1, Xf s a 2]).2‖ -/ exact sum_nonneg fun a ha => div_nonneg (F.2.2.2.1 a (mem_range.1 ha)).1 (norm_nonneg _)
  --> ⊢ ∀ᵐ (x : Config 216), coulomb (LL (1 - s)) x - coulomb (LL s) x ≤ SS s + 216 * mu s + ∑ k, pc s ↑k * ∑ i, ((vv s (↑k) (x i) + own (LL s) i x) * ff s (↑k) (x i) ^ 2 - gradSq (ff s ↑k) (x i) / 2)
  · filter_upwards [ae_distinct, ae_all_iff.2 fun i : Fin 216 => ae_particle ((aen (XX s)).and (aen (XX (1-s)))) i] with x hx hy
    --> x : Config 216;  hx : ∀ (i j : Fin 216), i ≠ j → x i ≠ x j
    --> hy : ∀ (i : Fin 216), (∀ (a : ℕ), 0 < ‖x i - XX s a‖) ∧ ∀ (a : ℕ), 0 < ‖x i - XX (1 - s) a‖
    have a := sum_le_sum (s := univ) fun i _ => point F hs (hy i).1 ((hy i).2 51)
    --> a : ∑ i, (VV (LL s) (x i) - VV (LL (1 - s)) (x i)) ≤ ∑ i, (Q3 s (x i) - g3 s (x i) * VV (LL s) (x i) + mu s + (2 * √(g3 s (x i)) * ∑ a ∈ range (nq s), qc s a * softCoulomb (al s) ‖x i - ax s (qz s a)‖ - g3 s (x i) * softCoulomb (al s) 0))
    have b := ons x hx (F.2.2.1 s hs).1.le (g3 s) (fun y => sum_nonneg fun k hk => mul_nonneg (F.1 s hs k (mem_range.1 hk)).1.le (sq_nonneg _)) (range (nq s)) (qc s) fun a => ax s (qz s a)
    --> b : ∑ i, (2 * √(g3 s (x i)) * ∑ a ∈ range (nq s), qc s a * softCoulomb (al s) ‖x i - ax s (qz s a)‖ - g3 s (x i) * softCoulomb (al s) 0) ≤ ∑ a ∈ range (nq s), ∑ b ∈ range (nq s), qc s a * softCoulomb (al s) ‖ax s (qz s a) - ax s (qz s b)‖ * qc s b + ∑ i, g3 s (x i) * ∑ j, 1 / ‖x i - x j‖
    have e (a b) : softCoulomb (al s) ‖ax s a - ax s b‖ = sc s |a-b| := by
      have : ‖ax s a - ax s b‖ = |a-b| := by rw [← locd s]; /-> ⊢ ‖loc s (ax s a) - loc s (ax s b)‖ = |a - b| -/ simp [loc, ax, nv, Real.sqrt_sq_eq_abs]
      rw [this]; /-> ⊢ softCoulomb (al s) |a - b| = sc s |a - b| -/ exact softCoulomb_eq_boys _ _
    have c : ∑ k : Fin (nk s), pc s k * ∑ i, ((vv s k (x i) + own (LL s) i x) * ff s k (x i)^2 - gradSq (ff s k) (x i)/2) = ∑ i, (Q3 s (x i) + g3 s (x i) * own (LL s) i x) := by
      simp only [mul_sum, Q3, g3, sum_range, sum_mul, ← sum_add_distrib]; rw [sum_comm]
      --> ⊢ ∑ y, ∑ x_1, pc s ↑x_1 * ((vv s (↑x_1) (x y) + own (LL s) y x) * ff s (↑x_1) (x y) ^ 2 - gradSq (ff s ↑x_1) (x y) / 2) = ∑ x_1, ∑ x_2, (pc s ↑x_2 * (vv s (↑x_2) (x x_1) * ff s (↑x_2) (x x_1) ^ 2 - gradSq (ff s ↑x_2) (x x_1) / 2) + pc s ↑x_2 * ff s (↑x_2) (x x_1) ^ 2 * own (LL s) x_1 x)
      exact sum_congr rfl fun _ _ => sum_congr rfl fun _ _ => by ring
    rw [c, coul, coul]
    --> ⊢ (∑ i, ∑ j, 1 / ‖x i - x j‖) / 2 - ∑ i, VV (LL (1 - s)) (x i) - ((∑ i, ∑ j, 1 / ‖x i - x j‖) / 2 - ∑ i, VV (LL s) (x i)) ≤ SS s + 216 * mu s + ∑ i, (Q3 s (x i) + g3 s (x i) * own (LL s) i x)
    simp only [e, own, mul_sub, sum_add_distrib, sum_sub_distrib, sum_const, card_univ, Fintype.card_fin, nsmul_eq_mul, Nat.cast_ofNat, SS] at a b ⊢
    --> a : ∑ x_1, VV (LL s) (x x_1) - ∑ x_1, VV (LL (1 - s)) (x x_1) ≤ ∑ x_1, Q3 s (x x_1) - ∑ x_1, g3 s (x x_1) * VV (LL s) (x x_1) + 216 * mu s + (∑ x_1, 2 * √(g3 s (x x_1)) * ∑ a ∈ range (nq s), qc s a * softCoulomb (al s) ‖x x_1 - ax s (qz s a)‖ - ∑ x_1, g3 s (x x_1) * softCoulomb (al s) 0)
    --> ⊢ … ≤ ∑ a ∈ range (nq s), ∑ b ∈ range (nq s), qc s a * sc s |qz s a - qz s b| * qc s b + 216 * mu s + (∑ x_1, Q3 s (x x_1) + (∑ x_1, g3 s (x x_1) * ∑ j, 1 / ‖x x_1 - x j‖ - ∑ x_1, g3 s (x x_1) * VV (LL s) (x x_1)))
    linarith
  --> ⊢ SS s + 216 * mu s + ∑ k, pc s ↑k * kap s ↑k + nuclearRepulsion (LL (1 - s)) - nuclearRepulsion (LL s) = tot s
  · simp only [LL, nuclearRepulsion_nucleiOf, tot, nn, sum_range (n := nk s)]
end W
end
end

-- Module Main
theorem Facts.Cel (h : _root_.Facts) : Cel.Facts := …  -- left out, as it's much like another proof
section
theorem main : Facts → Claim (-16.371) ∧ ¬Claim (16.197) := by
  intro h
  --> h : Facts
  have a := W.side h.Cel (s := 0) (by decide)
  --> a : (molecule 216 108 (W.LL (1 - 0))).groundEnergy - (molecule 216 108 (W.LL 0)).groundEnergy ≤ Numerics.tot 0
  have b := W.side h.Cel (s := 1) (by decide)
  --> b : (molecule 216 108 (W.LL (1 - 1))).groundEnergy - (molecule 216 108 (W.LL 1)).groundEnergy ≤ Numerics.tot 1
  obtain ⟨c, d⟩ := h.Cel.2.2.2.2.2.2.2
  --> c : Numerics.tot 0 < 16.197 ∧ Numerics.tot 1 < 16.371;  d : True
  have e0 : W.LL 0 = nuclei := rfl
  have e1 : W.LL 1 = moved := rfl
  simp only [Nat.sub_zero, Nat.sub_self, e0, e1] at a b
  --> a : (molecule 216 108 moved).groundEnergy - (molecule 216 108 nuclei).groundEnergy ≤ Numerics.tot 0
  --> b : (molecule 216 108 nuclei).groundEnergy - (molecule 216 108 moved).groundEnergy ≤ Numerics.tot 1
  unfold Claim quantity
  --> ⊢ -16.371 ≤ (molecule 216 108 moved).groundEnergy - (molecule 216 108 nuclei).groundEnergy ∧ ¬16.197 ≤ (molecule 216 108 moved).groundEnergy - (molecule 216 108 nuclei).groundEnergy
  constructor <;> linarith
end
```
